# BeLiH₃⁺: spin gap: bounds proved in Lean

## Problem

I want rigorous lower and upper bounds on a spin gap, in hartree, of the cluster BeLiH₃⁺ in a distorted geometry. It is the lowest energy among states with total spin 3/2, minus the lowest among states with total spin 1/2. The Hamiltonian is the nonrelativistic Coulomb one, with fixed point nuclei, and the energy includes their repulsion. The Lean file below gives their positions in bohr.

## Result

The exact value is between -7.053524 and 7.360876.

## The claim in Lean 4

```lean
import Mathlib

open MeasureTheory

abbrev Space := EuclideanSpace ℝ (Fin 3)

/-- `N` quantum particles: their masses, their potential energy, and a condition on their wave function. -/
structure Particles (N : ℕ) where
  mass : Fin N → ℝ
  potential : (Fin N → Space) → ℝ
  Allowed : ((Fin N → Space) → ℝ) → Prop

def Particles.IsState {N : ℕ} (S : Particles N) (ψ : (Fin N → Space) → ℝ) : Prop :=
  ContDiff ℝ (⊤ : ℕ∞) ψ ∧ HasCompactSupport ψ ∧ S.Allowed ψ ∧ ∫ x, ψ x ^ 2 = 1

noncomputable def kinetic {N : ℕ} (mass : Fin N → ℝ) (ψ : (Fin N → Space) → ℝ)
    (x : Fin N → Space) : ℝ :=
  ∑ i, ∑ k, fderiv ℝ ψ x (Pi.single i (EuclideanSpace.single k 1)) ^ 2 / (2 * mass i)

noncomputable def Particles.energy {N : ℕ} (S : Particles N) (ψ : (Fin N → Space) → ℝ) : ℝ :=
  ∫ x, (kinetic S.mass ψ x + S.potential x * ψ x ^ 2)

noncomputable def Particles.groundEnergy {N : ℕ} (S : Particles N) : ℝ :=
  sInf (S.energy '' {ψ | S.IsState ψ})

/-- The Pauli principle for electrons, of which the first `up` have spin up and the rest spin down. -/
def Pauli {N : ℕ} (up : ℕ) (ψ : (Fin N → Space) → ℝ) : Prop :=
  ∀ i j : Fin N, i ≠ j → (i.val < up ↔ j.val < up) → ∀ x, ψ (x ∘ Equiv.swap i j) = -ψ x

/-- The Coulomb energy of electrons at `x`, among nuclei given as (charge, position). -/
noncomputable def coulomb {N : ℕ} (nuclei : List (ℝ × Space)) (x : Fin N → Space) : ℝ :=
  ∑ i, ((∑ j ∈ Finset.Iio i, 1 / ‖x i - x j‖) - (nuclei.map fun n => n.1 / ‖x i - n.2‖).sum)

/-- The Coulomb repulsion of the nuclei, with each pair counted once. -/
noncomputable def nuclearRepulsion : List (ℝ × Space) → ℝ
  | [] => 0
  | n :: rest => (rest.map fun m => n.1 * m.1 / ‖n.2 - m.2‖).sum + nuclearRepulsion rest

/-- `N` electrons, `up` of them with spin up, among fixed nuclei. -/
noncomputable def molecule (N up : ℕ) (nuclei : List (ℝ × Space)) : Particles N where
  mass _ := 1
  potential x := coulomb nuclei x + nuclearRepulsion nuclei
  Allowed := Pauli up

/-- The same particles, with a further condition on their wave function. -/
def Particles.restrict {N : ℕ} (S : Particles N) (P : ((Fin N → Space) → ℝ) → Prop) : Particles N :=
  { S with Allowed := fun ψ => S.Allowed ψ ∧ P ψ }

/-- The same particles, with `V` added to their potential energy. -/
def Particles.perturb {N : ℕ} (S : Particles N) (V : (Fin N → Space) → ℝ) : Particles N :=
  { S with potential := fun x => S.potential x + V x }

/-- The energy levels, by the min-max principle. They are counted from 0, with multiplicity. -/
noncomputable def Particles.level {N : ℕ} (S : Particles N) (k : ℕ) : ℝ :=
  sInf {E | ∃ ψ : Fin (k + 1) → (Fin N → Space) → ℝ, ∀ c : Fin (k + 1) → ℝ, ∑ a, c a ^ 2 = 1 →
    S.IsState (∑ a, c a • ψ a) ∧ S.energy (∑ a, c a • ψ a) ≤ E}

noncomputable def mean {N : ℕ} (f ψ : (Fin N → Space) → ℝ) : ℝ :=
  ∫ x, f x * ψ x ^ 2

/-- The value of `A` in the ground state, or its least value if there are several: the lower limit of
`A ψ` as the energy of `ψ` tends to the lowest. -/
noncomputable def Particles.groundValue {N : ℕ} (S : Particles N) (A : ((Fin N → Space) → ℝ) → ℝ) : ℝ :=
  sSup {a | ∃ ε > 0, ∀ ψ, S.IsState ψ → S.energy ψ ≤ S.groundEnergy + ε → a ≤ A ψ}

/-- Fock's condition that the spin can't be raised. With `Pauli up`, it makes the total spin exactly `up - N / 2`. -/
def PureSpin {N : ℕ} (up : ℕ) (ψ : (Fin N → Space) → ℝ) : Prop :=
  ∀ j : Fin N, up ≤ j.val → ∀ x, ψ x = ∑ i : Fin N with i.val < up, ψ (x ∘ Equiv.swap i j)

noncomputable def nuclei : List (ℝ × Space) :=
  [(4, !₂[-0.036, -0.515, 1.228]), (3, !₂[0.053, -0.007, -3.835]), (1, !₂[0.006, -0.064, 3.542]),
   (1, !₂[-0.189, 1.205, -0.72]), (1, !₂[0.166, 0.939, 3.773])]

noncomputable def reference : Particles 9 :=
  (molecule 9 5 nuclei).restrict fun ψ =>
    PureSpin 5 ψ

noncomputable def states : Particles 9 :=
  (molecule 9 6 nuclei).restrict fun ψ =>
    PureSpin 6 ψ

noncomputable def quantity : ℝ :=
  states.groundEnergy - reference.groundEnergy

def Claim (bound : ℝ) : Prop :=
  bound ≤ quantity
```

## Numerical facts

These assertions were checked in ball arithmetic. The proof assumes them, as the proposition `Facts` about exact real numbers, with their definitions in the namespace `Numerics`. A body of `...` stands for an array in the certificate.

```python
bits = 64
def kn(c: Nat, k: Nat) -> Real: ...
def wt(c: Nat, k: Nat) -> Real: ...
def bd(c: Nat, q: Nat, j: Nat) -> Real: ...
def par(i: Nat) -> Real: ...
mu = 6.07
tau = 5.1635
def zz(c: Nat) -> Real:
    return 4 if c == 0 else (3 if c == 1 else 1)
def nx(c: Nat) -> Nat:
    return 8156 if c == 0 else (8245 if c == 1 else (8198 if c == 2 else (8003 if c == 3 else 8358)))
def ny(c: Nat) -> Nat:
    return 7677 if c == 0 else (8185 if c == 1 else (8128 if c == 2 else (9397 if c == 3 else 9131)))
def nz(c: Nat) -> Nat:
    return 9420 if c == 0 else (4357 if c == 1 else (11734 if c == 2 else (7472 if c == 3 else 11965)))
def sl(c: Nat, p: Nat, s: Real, l: Real, h: Real) -> Real:
    return sum(min(s*wt(c,k)*max(kn(c,k)-l,0)**p, s*wt(c,k)*max(kn(c,k)-h,0)**p) for k in range(12))
def cell0(z: Real, c: Nat, j: Nat, l: Real, h: Real) -> Real:
    a = sl(c,2,3,l,h)
    b = sl(c,2,-3,l,h)
    e = z-sl(c,1,-3,l,h)+max(a*a,b*b)/2
    return min(min(a-zz(c)-max(e*l,e*h), 1.5*a-zz(c)-max(z*l,z*h)), min(min(a-bd(c,1,j),b-bd(c,2,j)),sl(c,3,-2,l,h)-bd(c,3,j)))
def cell(c: Nat, j: Nat, l: Real, h: Real) -> Real:
    return cell0(max(bd(c,0,j),bd(c,4,j)-par(0)*exp(par(1)-par(0)*h**2+sl(c,3,-2,l,h))),c,j,l,h)
def ns(j: Nat) -> Nat:
    return 200 if j < 3000 else 1
assert all(all(all(0 <= cell(c,j,(real(j)+real(i)/real(ns(j)))/1000,(real(j)+(real(i)+1)/real(ns(j)))/1000) for i in range(ns(j))) for c in range(5)) for j in range(32001))
def sc(l: Real, h: Real) -> Real:
    return min(1,par(2)-par(3)*exp(-par(5)*l**2)+par(4)*exp(-par(6)*h**2))-exp(par(1)-par(0)*l**2-sl(0,3,2,l,h)+0.0004)
assert all(0 <= sc(real(i)/200000,(real(i)+1)/200000) for i in range(600000))
assert all(all(-0.0001 <= sl(c+1,3,2,real(i)/200000,(real(i)+1)/200000) for c in range(4)) for i in range(600000))
assert 0 < par(0) and 0 <= par(3) and 0 <= par(4) and 0 <= par(5) and par(5) <= 1000 and 0 <= par(6)
assert exp(par(1)-par(0)*9+0.0004) <= min(1,par(2)-par(3)*exp(-par(5)*9))
assert par(0)*(par(2)-par(3)*0.999*sqrt(par(0)/(par(0)+par(5)))**3+par(4)*sqrt(par(0)/(par(0)+par(6)))**3) <= tau
@table(11,5,5,32001)
def tb(l: Nat, c: Nat, q: Nat, j: Nat) -> Real:
    return bd(c,q,j) if l == 0 else min(tb(l-1,c,q,j),tb(l-1,c,q,min(j+2**(l-1),32000)))
def newt(f: Nat, n: Nat, g: Nat) -> Nat:
    return g if f == 0 else (g if g*g <= n else newt(f-1,n,(g+n//g)//2))
@table(250000)
def guess(n: Nat) -> Nat:
    return newt(40,4096*(n+1),40000)
def dl(x: Nat, w: Nat, n: Nat) -> Nat:
    return (max(x,n)-min(x+w,n))**2
def dh(x: Nat, w: Nat, n: Nat) -> Nat:
    return max(max(x+w,n)-n,n-min(x,n))**2
def root(n: Nat) -> Nat:
    return newt(40,n,guess(n//4096))
def ix(c: Nat, w: Nat, x: Nat, y: Nat, z: Nat) -> Nat:
    n = dl(x,w,nx(c))+dl(y,w,ny(c))+dl(z,w,nz(c))
    j = root(n)
    return j if j**2 <= n and dh(x,w,nx(c))+dh(y,w,ny(c))+dh(z,w,nz(c))+1 < (j+2*w)**2 and j+2*w <= 32000 else 1000000
@table(5,5)
def dd(c: Nat, d: Nat) -> Real:
    return ((real(nx(c))-real(nx(d)))**2+(real(ny(c))-real(ny(d)))**2+(real(nz(c))-real(nz(d)))**2)/1000000
def cr(a: Real, r: Real, b: Real, s: Real, m: Real, n: Real, w: Real, d: Real) -> Real:
    return min(abs(a*b),(a*b*((m*m+n*n-d)/2)+abs(a*b)*(2*w*(m+n+w)+0.000001))/(m*n))+abs(a)*s+abs(b)*r+r*s
def pair(l: Nat, c: Nat, d: Nat, i: Nat, j: Nat) -> Real:
    return cr((tb(l+1,c,1,i)-tb(l+1,c,2,i))/2,-(tb(l+1,c,1,i)+tb(l+1,c,2,i))/2,(tb(l+1,d,1,j)-tb(l+1,d,2,j))/2,-(tb(l+1,d,1,j)+tb(l+1,d,2,j))/2,real(i+2**l)/1000,real(j+2**l)/1000,real(2**l)/1000,dd(c,d)) if i < 3001 and j < 3001 else 0
assert all(all(kn(c,k) <= 3 for k in range(12)) for c in range(5))
def val(l: Nat, a: Nat, b: Nat, c: Nat, d: Nat, e: Nat) -> Real:
    return (mu+tb(l+1,0,0,a)+tb(l+1,1,0,b)+tb(l+1,2,0,c)+tb(l+1,3,0,d)+tb(l+1,4,0,e)+(tb(l+1,0,4,a)-tb(l+1,0,0,a))*min(1,exp(tb(l+1,1,3,b)+tb(l+1,2,3,c)+tb(l+1,3,3,d)+tb(l+1,4,3,e)))-pair(l,0,1,a,b)-pair(l,0,2,a,c)-pair(l,0,3,a,d)-pair(l,0,4,a,e)-pair(l,1,2,b,c)-pair(l,1,3,b,d)-pair(l,1,4,b,e)-pair(l,2,3,c,d)-pair(l,2,4,c,e)-pair(l,3,4,d,e)) if a+b+c+d+e < 1000000 else -1
def tree(l: Nat, x: Nat, y: Nat, z: Nat) -> Nat:
    return 0 if 0 < val(l,ix(0,2**l,x,y,z),ix(1,2**l,x,y,z),ix(2,2**l,x,y,z),ix(3,2**l,x,y,z),ix(4,2**l,x,y,z)) else (1 if l == 0 else sum(sum(sum(tree(l-1,x+i*2**(l-1),y+j*2**(l-1),z+k*2**(l-1)) for k in range(2)) for j in range(2)) for i in range(2)))
assert all(all(all(tree(9,i*512,j*512,k*512) == 0 for i in range(32)) for j in range(32)) for k in range(32))
```

## Proof

Comments that start with `-->` or `/->` are Lean's own output: what is new in the first goal and its hypotheses before the next tactic, apart from very long entries. In them, … is a subterm that hasn't changed since that goal or hypothesis was last shown.

```lean
set_option maxHeartbeats 2000000
open MeasureTheory
noncomputable section
open Numerics Finset
def SS (c p:ℕ) (r:ℝ) : ℝ := ∑ k∈range 12, wt c k*max (kn c k-r) 0^p
lemma sl_le (c p:ℕ) (s:ℝ) {l h r:ℝ} (a:l≤r) (b:r≤h) : sl c p s l h ≤ s*SS c p r := by
  unfold sl SS; rw [mul_sum]; refine sum_le_sum fun k _ => ?_
  --> k : ℕ;  x✝ : k ∈ range 12
  --> ⊢ min (s * wt c k * max (kn c k - l) 0 ^ p) (s * wt c k * max (kn c k - h) 0 ^ p) ≤ s * (wt c k * max (kn c k - r) 0 ^ p)
  rw [←mul_assoc]
  --> ⊢ … ≤ s * wt c k * max (kn c k - r) 0 ^ p
  rcases le_total 0 (s*wt c k) with H|H
  --> H : 0 ≤ s * wt c k
  · exact min_le_of_right_le (by gcongr)
  --> H : s * wt c k ≤ 0
  · exact min_le_of_left_le (mul_le_mul_of_nonpos_left (by gcongr) H)
lemma grid (n:ℕ) (hn:0<n) (r:ℝ) (a:0≤r) (b:r≤n) : ∃i<n, (i:ℝ)≤r ∧ r≤(i:ℕ)+1 := by
  rcases b.eq_or_lt with h|h
  · refine ⟨n-1,by omega,?_⟩; rw [Nat.cast_sub hn,h]; simp
  · exact ⟨⌊r⌋₊,(Nat.floor_lt a).2 h,Nat.floor_le a,(Nat.lt_floor_add_one r).le⟩
def ee (c:ℕ) (r t:ℝ) := -3*SS c 1 r*t+(3*SS c 2 r*(3-t)/2-zz c)/r-(3*SS c 2 r)^2*t/2
def Enc0 (c:ℕ) (r:ℝ) (b:ℕ→ℝ) := (∀t,0≤t→t≤1→b 0≤ee c r t) ∧ b 1≤3*SS c 2 r ∧ b 2≤ -3*SS c 2 r ∧ b 3≤ -2*SS c 3 r
lemma cell0_ok {zv c j l h r} (H:0≤cell0 zv c j l h) (a:l≤r) (b:r≤h) (p:0<r) : (∀t,0≤t→t≤1→zv≤ee c r t) ∧ bd c 1 j≤3*SS c 2 r ∧ bd c 2 j≤ -3*SS c 2 r ∧ bd c 3 j≤ -2*SS c 3 r := by
  simp only [cell0,le_min_iff,sub_nonneg] at H
  --> H : (max ((zv - sl c 1 (-3) l h + max (sl c 2 3 l h * sl c 2 3 l h) (sl c 2 (-3) l h * sl c 2 (-3) l h) / 2) * l) ((zv - sl c 1 (-3) l h + max (sl c 2 3 l h * sl c 2 3 l h) (sl c 2 (-3) l h * sl c 2 (-3) l h) / 2) * h) ≤ sl c 2 3 l h - zz c ∧ max (zv * l) (zv * h) ≤ 1.5 * sl c 2 3 l h - zz c) ∧ (bd c 1 j ≤ sl c 2 3 l h ∧ bd c 2 j ≤ sl c 2 (-3) l h) ∧ bd c 3 j ≤ sl c 3 (-2) l h
  obtain ⟨⟨h1,h2⟩,⟨h3,h4⟩,h5⟩ := H
  --> h1 : max ((zv - sl c 1 (-3) l h + max (sl c 2 3 l h * sl c 2 3 l h) (sl c 2 (-3) l h * sl c 2 (-3) l h) / 2) * l) ((zv - sl c 1 (-3) l h + max (sl c 2 3 l h * sl c 2 3 l h) (sl c 2 (-3) l h * sl c 2 (-3) l h) / 2) * h) ≤ sl c 2 3 l h - zz c
  --> h2 : max (zv * l) (zv * h) ≤ 1.5 * sl c 2 3 l h - zz c;  h5 : bd c 3 j ≤ sl c 3 (-2) l h
  --> h3 : bd c 1 j ≤ sl c 2 3 l h;  h4 : bd c 2 j ≤ sl c 2 (-3) l h
  have A:=sl_le c 2 3 a b
  --> A : sl c 2 3 l h ≤ 3 * SS c 2 r
  have B:=sl_le c 2 (-3) a b
  --> B : sl c 2 (-3) l h ≤ -3 * SS c 2 r
  have C:=sl_le c 1 (-3) a b
  --> C : sl c 1 (-3) l h ≤ -3 * SS c 1 r
  refine ⟨fun t t0 t1=>?_,h3.trans A,h4.trans B,h5.trans (sl_le _ _ _ a b)⟩
  --> t : ℝ;  t0 : 0 ≤ t;  t1 : t ≤ 1  ⊢ zv ≤ ee c r t
  have m {e x y:ℝ} (H:max (e*l) (e*h)≤x) (k:x≤y) : e≤y/r := by
    rw [le_div_iff₀ p]; rw [max_le_iff] at H
    --> H : e * l ≤ x ∧ e * h ≤ x  ⊢ e * r ≤ y
    rcases le_total 0 e with q|q <;> nlinarith only [H.1,H.2,k,q,a,b]
  have u:=m h1 (y:=3*SS c 2 r-zz c) (by linarith)
  --> u : zv - sl c 1 (-3) l h + max (sl c 2 3 l h * sl c 2 3 l h) (sl c 2 (-3) l h * sl c 2 (-3) l h) / 2 ≤ (3 * SS c 2 r - zz c) / r
  have v:=m h2 (y:=1.5*(3*SS c 2 r)-zz c) (by linarith)
  --> v : zv ≤ (1.5 * (3 * SS c 2 r) - zz c) / r
  have w:(3*SS c 2 r)^2≤ max (sl c 2 3 l h*sl c 2 3 l h) (sl c 2 (-3) l h*sl c 2 (-3) l h) := by
    rcases le_total 0 (SS c 2 r) with q|q
    --> q : 0 ≤ SS c 2 r
    · exact le_max_of_le_right (by nlinarith only [q,B])
    --> q : SS c 2 r ≤ 0
    · exact le_max_of_le_left (by nlinarith only [q,A])
  have z:zv≤ -3*SS c 1 r-(3*SS c 2 r)^2/2+(3*SS c 2 r-zz c)/r := by linarith
  unfold ee
  --> ⊢ zv ≤ -3 * SS c 1 r * t + (3 * SS c 2 r * (3 - t) / 2 - zz c) / r - (3 * SS c 2 r) ^ 2 * t / 2
  linear_combination mul_le_mul_of_nonneg_left z t0+mul_le_mul_of_nonneg_left v (sub_nonneg.2 t1)
def GG (c:ℕ) (r:ℝ) := par 0*Real.exp (par 1-par 0*r^2+ -2*SS c 3 r)
def Enc (c:ℕ) (r:ℝ) (b:ℕ→ℝ) := (∀t,0≤t→t≤1→b 0≤ee c r t) ∧ b 1≤3*SS c 2 r ∧ b 2≤ -3*SS c 2 r ∧ b 3≤ -2*SS c 3 r ∧ ∀t,0≤t→t≤1→b 4≤ee c r t+GG c r
lemma Enc.mono {c r b d} (h:Enc c r b) (H:∀q,d q≤b q) : Enc c r d :=
  ⟨fun t a b=>(H _).trans (h.1 t a b),(H _).trans h.2.1,(H _).trans h.2.2.1,(H _).trans h.2.2.2.1,fun t a b=>(H _).trans (h.2.2.2.2 t a b)⟩
lemma cell_ok (F:Facts) {c j l h r} (H:0≤cell c j l h) (a:l≤r) (b:r≤h) (p:0<r) : Enc c r (bd c · j) := by
  unfold cell at H
  --> H : 0 ≤ cell0 (max (bd c 0 j) (bd c 4 j - par 0 * Real.exp (par 1 - par 0 * h ^ 2 + sl c 3 (-2) l h))) c j l h
  obtain ⟨A,B,C,D⟩:=cell0_ok H a b p
  --> A : ∀ (t : ℝ), 0 ≤ t → t ≤ 1 → max (bd c 0 j) (bd c 4 j - par 0 * Real.exp (par 1 - par 0 * h ^ 2 + sl c 3 (-2) l h)) ≤ ee c r t
  --> B : bd c 1 j ≤ 3 * SS c 2 r;  C : bd c 2 j ≤ -3 * SS c 2 r;  D : bd c 3 j ≤ -2 * SS c 3 r
  refine ⟨fun t u v=>(max_le_iff.1 (A t u v)).1,B,C,D,fun t u v=>?_⟩
  --> t : ℝ;  u : 0 ≤ t;  v : t ≤ 1  ⊢ (fun x => bd c x j) 4 ≤ ee c r t + GG c r
  refine (sub_le_iff_le_add.1 (max_le_iff.1 (A t u v)).2).trans ?_
  --> ⊢ ee c r t + par 0 * Real.exp (par 1 - par 0 * h ^ 2 + sl c 3 (-2) l h) ≤ ee c r t + GG c r
  have:=F.2.2.2.1.1
  --> this : 0 < par 0
  have:=sl_le c 3 (-2) a b
  --> this : sl c 3 (-2) l h ≤ -2 * SS c 3 r
  unfold GG;/-> ⊢ … ≤ ee c r t + par 0 * Real.exp (par 1 - par 0 * r ^ 2 + -2 * SS c 3 r) -/ gcongr
lemma tb_ok (F:Facts) {c} {r:ℝ} (hc:c<5) (p:0<r) (R:r≤32) (l:ℕ) : ∀j:ℕ, j≤1000*r→1000*r≤j+2^l→Enc c r (tb l c · j) := by
  have J (j:ℕ) (h:j≤1000*r) : j≤32000 := by exact_mod_cast (by linarith:(j:ℝ)≤32000)
  induction l with
  | zero =>
    --> ⊢ ∀ (j : ℕ), ↑j ≤ 1000 * r → 1000 * r ≤ ↑j + 2 ^ 0 → Enc c r fun x => tb 0 c x j
    intro j a b
    --> j : ℕ;  a : ↑j ≤ 1000 * r;  b : 1000 * r ≤ ↑j + 2 ^ 0
    have n:0<ns j := by unfold ns; /-> ⊢ 0 < if j < 3000 then 200 else 1 -/ split_ifs <;> omega
    have N:(0:ℝ)<ns j := by positivity
    obtain ⟨i,hi,u,v⟩:=grid _ n ((1000*r-j)*ns j) (by nlinarith) (by nlinarith)
    --> i : ℕ;  hi : i < ns j;  u : ↑i ≤ (1000 * r - ↑j) * ↑(ns j);  v : (1000 * r - ↑j) * ↑(ns j) ≤ ↑i + 1
    rw [←div_le_iff₀ N] at u; rw [←le_div_iff₀ N] at v
    --> u : ↑i / ↑(ns j) ≤ 1000 * r - ↑j;  v : 1000 * r - ↑j ≤ (↑i + 1) / ↑(ns j)
    exact (cell_ok F (F.1 j (by have:=J j a;omega) c hc i hi) (by linarith) (by linarith) p).mono fun q=>by rw [tb];/-> q : ℕ  ⊢ (if 0 = 0 then bd c q j else min (tb (0 - 1) c q j) (tb (0 - 1) c q (min (j + 2 ^ (0 - 1)) 32000))) ≤ bd c q j -/ simp
  | succ l ih =>
    --> ih : ∀ (j : ℕ), ↑j ≤ 1000 * r → 1000 * r ≤ ↑j + 2 ^ l → Enc c r fun x => tb l c x j
    --> ⊢ ∀ (j : ℕ), ↑j ≤ 1000 * r → 1000 * r ≤ ↑j + 2 ^ (l + 1) → Enc c r fun x => tb (l + 1) c x j
    intro j a b
    --> j : ℕ;  a : ↑j ≤ 1000 * r;  b : 1000 * r ≤ ↑j + 2 ^ (l + 1)
    rcases le_total (1000*r) (j+2^l) with h|h
    --> h : 1000 * r ≤ ↑j + 2 ^ l
    · exact (ih j a h).mono fun q=>by rw [tb];/-> q : ℕ  ⊢ (if l + 1 = 0 then bd c q j else min (tb (l + 1 - 1) c q j) (tb (l + 1 - 1) c q (min (j + 2 ^ (l + 1 - 1)) 32000))) ≤ tb l c q j -/ simp
    --> h : ↑j + 2 ^ l ≤ 1000 * r
    · have k:((j+2^l:ℕ):ℝ)≤1000*r := by simpa using h
      exact (ih _ k (by push_cast;rw [pow_succ] at b;linarith)).mono fun q=>by rw [tb];/-> q : ℕ  ⊢ (if l + 1 = 0 then bd c q j else min (tb (l + 1 - 1) c q j) (tb (l + 1 - 1) c q (min (j + 2 ^ (l + 1 - 1)) 32000))) ≤ tb l c q (j + 2 ^ l) -/ simp [J _ k]
lemma SS0 (F:Facts) {c r} (hc:c<5) (h:3≤r) (p) (hp:p≠0) : SS c p r=0 :=
  sum_eq_zero fun k hk=>by
    --> ⊢ wt c k * max (kn c k - r) 0 ^ p = 0
    have:=F.2.2.2.2.2.2.1 c hc k (mem_range.1 hk)
    --> this : kn c k ≤ 3
    rw [max_eq_right (by linarith)];/-> ⊢ wt c k * 0 ^ p = 0 -/ simp [hp]
def ctr (c:ℕ) : Space := !₂[(nx c-8192)/1000,(ny c-8192)/1000,(nz c-8192)/1000]
def rho (e:ℝ) (c:ℕ) (y:Space) := √(∑k,(y k-ctr c k)^2+e)
def nn (e c) (y:Space) (k:Fin 3) := (y k-ctr c k)/rho e c (y:Space)
def cs (e c d y) := ∑k,nn e c y k*nn e d y k
lemma rho_pos {e} (h:0<e) (c y) : 0<rho e c y := by unfold rho;/-> ⊢ 0 < √(∑ k, (y.ofLp k - (ctr c).ofLp k) ^ 2 + e) -/ positivity
lemma rho_sq {e} (h:0<e) (c y) : rho e c y^2=∑k,(y k-ctr c k)^2+e := Real.sq_sqrt (by positivity)
lemma cs_self {e} (h:0<e) (c y) : 0≤cs e c c y ∧ cs e c c y≤1 := by
  refine ⟨sum_nonneg fun _ _=>mul_self_nonneg _,?_⟩
  --> ⊢ cs e c c y ≤ 1
  simp only [cs,nn,←sq,div_pow,←sum_div,rho_sq h]
  --> ⊢ (∑ i, (y.ofLp i - (ctr c).ofLp i) ^ 2) / (∑ x, (y.ofLp x - (ctr c).ofLp x) ^ 2 + e) ≤ 1
  rw [div_le_one (by positivity)];/-> ⊢ ∑ i, (y.ofLp i - (ctr c).ofLp i) ^ 2 ≤ ∑ x, (y.ofLp x - (ctr c).ofLp x) ^ 2 + e -/ linarith
lemma cs_abs {e} (h:0<e) (c d y) : |cs e c d y|≤1 := by
  rw [←sq_le_one_iff_abs_le_one]
  --> ⊢ cs e c d y ^ 2 ≤ 1
  refine (sum_mul_sq_le_sq_mul_sq _ _ _).trans ?_
  --> ⊢ (∑ i, nn e c y i ^ 2) * ∑ i, nn e d y i ^ 2 ≤ 1
  simp only [sq]
  --> ⊢ (∑ x, nn e c y x * nn e c y x) * ∑ x, nn e d y x * nn e d y x ≤ 1
  exact mul_le_one₀ (cs_self h c y).2 (cs_self h d y).1 (cs_self h d y).2
lemma mul_err {x y a b r s:ℝ} (h:|x-a|≤r) (k:|y-b|≤ s) : |x*y-a*b|≤|a| *s+|b| *r+r*s := by
  rw [show x*y-a*b=a*(y-b)+b*(x-a)+(x-a)*(y-b) by ring]
  --> ⊢ |a * (y - b) + b * (x - a) + (x - a) * (y - b)| ≤ |a| * s + |b| * r + r * s
  refine (abs_add_three _ _ _).trans ?_
  --> ⊢ |a * (y - b)| + |b * (x - a)| + |(x - a) * (y - b)| ≤ |a| * s + |b| * r + r * s
  have:=(abs_nonneg _).trans h
  --> this : 0 ≤ r
  simp only [abs_mul];/-> ⊢ |a| * |y - b| + |b| * |x - a| + |x - a| * |y - b| ≤ |a| * s + |b| * r + r * s -/ gcongr
lemma cr_ok {x y a b r s m n w d u v t e:ℝ} (h:|x-a|≤r) (k:|y-b|≤ s) (U:|u-m|≤ w) (V:|v-n|≤ w) (M:0< m) (N:0<n) (T:|t|≤1) (e0:0<e) (e1:e≤1e-6) (E:t*(u*v)=(u^2+v^2-d)/2-e) : x*y*t≤cr a r b s m n w d := by
  have q (z:ℝ) : |z*t|≤|z| := by rw [abs_mul];/-> ⊢ |z| * |t| ≤ |z| -/ exact mul_le_of_le_one_right (abs_nonneg _) T
  have A:=abs_le.1 ((q _).trans (mul_err h k))
  --> A : -(|a| * s + |b| * r + r * s) ≤ (x * y - a * b) * t ∧ (x * y - a * b) * t ≤ |a| * s + |b| * r + r * s
  have B:=abs_le.1 ((q _).trans (mul_err U V))
  --> B : -(|m| * w + |n| * w + w * w) ≤ (u * v - m * n) * t ∧ (u * v - m * n) * t ≤ |m| * w + |n| * w + w * w
  have C:=abs_le.1 (mul_err U U)
  --> C : -(|m| * w + |m| * w + w * w) ≤ u * u - m * m ∧ u * u - m * m ≤ |m| * w + |m| * w + w * w
  have D:=abs_le.1 (mul_err V V)
  --> D : -(|n| * w + |n| * w + w * w) ≤ v * v - n * n ∧ v * v - n * n ≤ |n| * w + |n| * w + w * w
  simp only [abs_of_pos M,abs_of_pos N] at B C D
  --> B : -(m * w + n * w + w * w) ≤ (u * v - m * n) * t ∧ (u * v - m * n) * t ≤ m * w + n * w + w * w
  --> C : -(m * w + m * w + w * w) ≤ u * u - m * m ∧ u * u - m * m ≤ m * w + m * w + w * w
  --> D : -(n * w + n * w + w * w) ≤ v * v - n * n ∧ v * v - n * n ≤ n * w + n * w + w * w
  have G:|t*(m*n)-(m*m+n*n-d)/2|≤2*w*(m+n+w)+0.000001 := by
    rw [abs_le];/-> ⊢ -(2 * w * (m + n + w) + 1e-6) ≤ … ∧ t * (m * n) - (m * m + n * n - d) / 2 ≤ 2 * w * (m + n + w) + 1e-6 -/ constructor <;> linarith [B.1,B.2,C.1,C.2,D.1,D.2]
  have H:=mul_le_mul_of_nonneg_left G (abs_nonneg (a*b))
  --> H : |a * b| * |t * (m * n) - (m * m + n * n - d) / 2| ≤ |a * b| * (2 * w * (m + n + w) + 1e-6)
  rw [←abs_mul] at H
  --> H : |a * b * (t * (m * n) - (m * m + n * n - d) / 2)| ≤ |a * b| * (2 * w * (m + n + w) + 1e-6)
  have:a*b*t≤ min |a*b| ((a*b*((m*m+n*n-d)/2)+|a*b| *(2*w*(m+n+w)+0.000001))/(m*n)) :=
    le_min (abs_le.1 (q _)).2 (by rw [le_div_iff₀ (by positivity)];/-> ⊢ a * b * t * (m * n) ≤ a * b * ((m * m + n * n - d) / 2) + |a * b| * (2 * w * (m + n + w) + 1e-6) -/ linarith [(abs_le.1 H).2])
  unfold cr;/-> ⊢ x * y * t ≤ min |a * b| ((a * b * ((m * m + n * n - d) / 2) + |a * b| * (2 * w * (m + n + w) + 1e-6)) / (m * n)) + |a| * s + |b| * r + r * s -/ linarith [A.2]
def Loc (e y) (l c j:ℕ) := c<5 ∧ j≤1000*rho e c y ∧ 1000*rho e c y≤j+2*2^l ∧ Enc c (rho e c y) (tb (l+1) c · j)
def XX (e y c d) := 3*SS c 2 (rho e c y)*(3*SS d 2 (rho e d y))*cs e c d y
lemma pair_ok (F:Facts) {e y l} (e0:0<e) (e1:e≤1e-6) {c d i j} (A:Loc e y l c i) (B:Loc e y l d j) : XX e y c d≤Numerics.pair l c d i j := by
  obtain ⟨a,a1,a2,-,a3,a4,-⟩:=A
  --> a : c < 5;  a1 : ↑i ≤ 1000 * rho e c y;  a2 : 1000 * rho e c y ≤ ↑i + 2 * 2 ^ l
  --> a3 : (fun x => tb (l + 1) c x i) 1 ≤ 3 * SS c 2 (rho e c y)
  --> a4 : (fun x => tb (l + 1) c x i) 2 ≤ -3 * SS c 2 (rho e c y)
  obtain ⟨b,b1,b2,-,b3,b4,-⟩:=B
  --> b : d < 5;  b1 : ↑j ≤ 1000 * rho e d y;  b2 : 1000 * rho e d y ≤ ↑j + 2 * 2 ^ l
  --> b3 : (fun x => tb (l + 1) d x j) 1 ≤ 3 * SS d 2 (rho e d y)
  --> b4 : (fun x => tb (l + 1) d x j) 2 ≤ -3 * SS d 2 (rho e d y)
  unfold XX Numerics.pair
  --> ⊢ 3 * SS c 2 (rho e c y) * (3 * SS d 2 (rho e d y)) * cs e c d y ≤ if i < 3001 ∧ j < 3001 then cr ((tb (l + 1) c 1 i - tb (l + 1) c 2 i) / 2) (-(tb (l + 1) c 1 i + tb (l + 1) c 2 i) / 2) ((tb (l + 1) d 1 j - tb (l + 1) d 2 j) / 2) (-(tb (l + 1) d 1 j + tb (l + 1) d 2 j) / 2) (↑(i + 2 ^ l) / 1000) (↑(j + 2 ^ l) / 1000) (↑(2 ^ l) / 1000) (dd c d) else 0
  split_ifs with h
  --> h : i < 3001 ∧ j < 3001
  --> ⊢ 3 * SS c 2 (rho e c y) * (3 * SS d 2 (rho e d y)) * cs e c d y ≤ cr ((tb (l + 1) c 1 i - tb (l + 1) c 2 i) / 2) (-(tb (l + 1) c 1 i + tb (l + 1) c 2 i) / 2) ((tb (l + 1) d 1 j - tb (l + 1) d 2 j) / 2) (-(tb (l + 1) d 1 j + tb (l + 1) d 2 j) / 2) (↑(i + 2 ^ l) / 1000) (↑(j + 2 ^ l) / 1000) (↑(2 ^ l) / 1000) (dd c d)
  · refine cr_ok (u:=rho e c y) (v:=rho e d y) ?_ ?_ ?_ ?_ (by positivity) (by positivity) (cs_abs e0 _ _ _) e0 e1 ?_
    --> ⊢ |3 * SS c 2 (rho e c y) - … / 2| ≤ … / 2
    iterate 4 (rw [abs_le];push_cast;constructor <;> linarith)
    --> ⊢ cs e c d y * (rho e c y * rho e d y) = (rho e c y ^ 2 + rho e d y ^ 2 - dd c d) / 2 - e
    have:=rho_pos e0 c y
    --> this : 0 < rho e c y
    have:=rho_pos e0 d y
    --> this : 0 < rho e d y
    simp only [rho_sq e0,cs,nn,div_mul_div_comm,←sum_div]
    --> ⊢ (∑ i, (y.ofLp i - (ctr c).ofLp i) * (y.ofLp i - (ctr d).ofLp i)) / (rho e c y * rho e d y) * (rho e c y * rho e d y) = (∑ x, (y.ofLp x - (ctr c).ofLp x) ^ 2 + e + (∑ x, (y.ofLp x - (ctr d).ofLp x) ^ 2 + e) - dd c d) / 2 - e
    rw [div_mul_cancel₀ _ (by positivity)]
    --> ⊢ ∑ i, (y.ofLp i - (ctr c).ofLp i) * (y.ofLp i - (ctr d).ofLp i) = (∑ x, (y.ofLp x - (ctr c).ofLp x) ^ 2 + e + (∑ x, (y.ofLp x - (ctr d).ofLp x) ^ 2 + e) - dd c d) / 2 - e
    simp [Fin.sum_univ_three,ctr,dd];ring
  --> h : ¬(i < 3001 ∧ j < 3001)  ⊢ 3 * SS c 2 (rho e c y) * (3 * SS d 2 (rho e d y)) * cs e c d y ≤ 0
  · rcases (by omega:3000≤ i ∨ 3000≤j) with h|h <;> rify at h
    --> h : 3000 ≤ ↑i
    · rw [SS0 F a (by linarith) 2 (by simp)];/-> ⊢ 3 * 0 * (3 * SS d 2 (rho e d y)) * cs e c d y ≤ 0 -/ simp
    --> h : 3000 ≤ ↑j
    · rw [SS0 F b (r:=rho e d y) (by linarith) 2 (by simp)];/-> ⊢ 3 * SS c 2 (rho e c y) * (3 * 0) * cs e c d y ≤ 0 -/ simp
def In1 (t:ℝ) (x w:ℕ) := x≤1000*t+8192 ∧ 1000*t+8192≤x+w
lemma dlh {t x w} (h:In1 t x w) (n:ℕ) : dl x w n≤(1000*t+8192-n)^2 ∧ (1000*t+8192-n)^2≤dh x w n := by
  obtain ⟨a,b⟩:=h
  --> a : ↑x ≤ 1000 * t + 8192;  b : 1000 * t + 8192 ≤ ↑x + ↑w
  unfold dl dh
  --> ⊢ ↑((max x n - min (x + w) n) ^ 2) ≤ (1000 * t + 8192 - ↑n) ^ 2 ∧ (1000 * t + 8192 - ↑n) ^ 2 ≤ ↑(max (max (x + w) n - n) (n - min x n) ^ 2)
  rw [←sq_abs (1000*t+8192-n),Nat.cast_pow,Nat.cast_pow]
  --> ⊢ ↑(max x n - min (x + w) n) ^ 2 ≤ |1000 * t + 8192 - ↑n| ^ 2 ∧ |1000 * t + 8192 - ↑n| ^ 2 ≤ ↑(max (max (x + w) n - n) (n - min x n)) ^ 2
  constructor <;> apply pow_le_pow_left₀ (by positivity)
  --> ⊢ ↑(max x n - min (x + w) n) ≤ |1000 * t + 8192 - ↑n|
  · rw [Nat.cast_sub (by omega)];push_cast;/-> ⊢ max ↑x ↑n - min (↑x + ↑w) ↑n ≤ |1000 * t + 8192 - ↑n| -/ grind
  --> ⊢ |1000 * t + 8192 - ↑n| ≤ ↑(max (max (x + w) n - n) (n - min x n))
  · rw [Nat.cast_max,Nat.cast_sub (by omega),Nat.cast_sub (by omega)];push_cast;/-> ⊢ |1000 * t + 8192 - ↑n| ≤ max (max (↑x + ↑w) ↑n - ↑n) (↑n - min ↑x ↑n) -/ grind
lemma ix_ok (F:Facts) {e l a b d} {y:Space} (e0:0<e) (e1:e≤1e-6) (A:In1 (y 0) a (2^l)) (B:In1 (y 1) b (2^l)) (D:In1 (y 2) d (2^l)) (c) (hc:c<5) (h:ix c (2^l) a b d<1000000) : Loc e y l c (ix c (2^l) a b d) := by
  simp only [ix] at h ⊢
  generalize root _=j at h ⊢
  --> j : ℕ
  --> h : (if j ^ 2 ≤ dl a (2 ^ l) (nx c) + dl b (2 ^ l) (ny c) + dl d (2 ^ l) (nz c) ∧ dh a (2 ^ l) (nx c) + dh b (2 ^ l) (ny c) + dh d (2 ^ l) (nz c) + 1 < (j + 2 * 2 ^ l) ^ 2 ∧ j + 2 * 2 ^ l ≤ 32000 then j else 1000000) < 1000000
  --> ⊢ Loc e y l c (if j ^ 2 ≤ dl a (2 ^ l) (nx c) + dl b (2 ^ l) (ny c) + dl d (2 ^ l) (nz c) ∧ dh a (2 ^ l) (nx c) + dh b (2 ^ l) (ny c) + dh d (2 ^ l) (nz c) + 1 < (j + 2 * 2 ^ l) ^ 2 ∧ j + 2 * 2 ^ l ≤ 32000 then j else 1000000)
  split_ifs at h ⊢ with H
  swap;/-> H : ¬(j ^ 2 ≤ dl a (2 ^ l) (nx c) + dl b (2 ^ l) (ny c) + dl d (2 ^ l) (nz c) ∧ dh a (2 ^ l) (nx c) + dh b (2 ^ l) (ny c) + dh d (2 ^ l) (nz c) + 1 < (j + 2 * 2 ^ l) ^ 2 ∧ j + 2 * 2 ^ l ≤ 32000);  h : 1000000 < 1000000  ⊢ Loc e y l c 1000000 -/ omega
  --> H : j ^ 2 ≤ dl a (2 ^ l) (nx c) + dl b (2 ^ l) (ny c) + dl d (2 ^ l) (nz c) ∧ dh a (2 ^ l) (nx c) + dh b (2 ^ l) (ny c) + dh d (2 ^ l) (nz c) + 1 < (j + 2 * 2 ^ l) ^ 2 ∧ j + 2 * 2 ^ l ≤ 32000
  --> h : j < 1000000  ⊢ Loc e y l c j
  obtain ⟨u,v,w⟩:=H
  --> u : j ^ 2 ≤ dl a (2 ^ l) (nx c) + dl b (2 ^ l) (ny c) + dl d (2 ^ l) (nz c)
  --> v : dh a (2 ^ l) (nx c) + dh b (2 ^ l) (ny c) + dh d (2 ^ l) (nz c) + 1 < (j + 2 * 2 ^ l) ^ 2
  --> w : j + 2 * 2 ^ l ≤ 32000
  rify at u v w
  --> u : ↑j ^ 2 ≤ ↑(dl a (2 ^ l) (nx c)) + ↑(dl b (2 ^ l) (ny c)) + ↑(dl d (2 ^ l) (nz c))
  --> v : ↑(dh a (2 ^ l) (nx c)) + ↑(dh b (2 ^ l) (ny c)) + ↑(dh d (2 ^ l) (nz c)) + 1 < (↑j + 2 * 2 ^ l) ^ 2
  --> w : ↑j + 2 * 2 ^ l ≤ 32000
  obtain ⟨_,_⟩:=dlh A (nx c)
  --> left✝ : ↑(dl a (2 ^ l) (nx c)) ≤ (1000 * y.ofLp 0 + 8192 - ↑(nx c)) ^ 2
  --> right✝ : (1000 * y.ofLp 0 + 8192 - ↑(nx c)) ^ 2 ≤ ↑(dh a (2 ^ l) (nx c))
  obtain ⟨_,_⟩:=dlh B (ny c)
  --> left✝ : ↑(dl b (2 ^ l) (ny c)) ≤ (1000 * y.ofLp 1 + 8192 - ↑(ny c)) ^ 2
  --> right✝ : (1000 * y.ofLp 1 + 8192 - ↑(ny c)) ^ 2 ≤ ↑(dh b (2 ^ l) (ny c))
  obtain ⟨_,_⟩:=dlh D (nz c)
  --> left✝ : ↑(dl d (2 ^ l) (nz c)) ≤ (1000 * y.ofLp 2 + 8192 - ↑(nz c)) ^ 2
  --> right✝ : (1000 * y.ofLp 2 + 8192 - ↑(nz c)) ^ 2 ≤ ↑(dh d (2 ^ l) (nz c))
  have s:=rho_sq e0 c y
  --> s : rho e c y ^ 2 = ∑ k, (y.ofLp k - (ctr c).ofLp k) ^ 2 + e
  have p:=rho_pos e0 c y
  --> p : 0 < rho e c y
  simp [Fin.sum_univ_three,ctr] at s
  --> s : rho e c y ^ 2 = (y.ofLp 0 - (↑(nx c) - 8192) / 1000) ^ 2 + (y.ofLp 1 - (↑(ny c) - 8192) / 1000) ^ 2 + (y.ofLp 2 - (↑(nz c) - 8192) / 1000) ^ 2 + e
  have L:j≤1000*rho e c y := le_of_sq_le_sq (by linarith) (by positivity)
  have U:1000*rho e c y≤j+2*2^l := le_of_sq_le_sq (by linarith) (by positivity)
  exact ⟨hc,L,U,tb_ok F hc p (by linarith) _ _ L (by rw [pow_succ];/-> ⊢ 1000 * rho e c y ≤ ↑j + 2 ^ l * 2 -/ linarith)⟩
def PP (e y) := ∑c∈range 5,SS c 3 (rho e c y)
def sw (e y) := Real.exp (par 1-par 0*rho e 0 y^2-2*PP e y)
def EL (e y) := mu+par 0*sw e y+∑c∈range 5,(ee c (rho e c y) (cs e c c y)-∑d∈range c,XX e y d c)
lemma tree_ok (F:Facts) {e} {y:Space} (e0:0<e) (e1:e≤1e-6) (l) : ∀a b d,In1 (y 0) a (2^l)→In1 (y 1) b (2^l)→In1 (y 2) d (2^l)→tree l a b d=0→0≤EL e y := by
  induction l using Nat.strong_induction_on with | _ l ih =>
  --> ih : ∀ m < l, ∀ (a b d : ℕ), In1 (y.ofLp 0) a (2 ^ m) → In1 (y.ofLp 1) b (2 ^ m) → In1 (y.ofLp 2) d (2 ^ m) → tree m a b d = 0 → 0 ≤ EL e y
  intro a b d A B D h
  --> a b d : ℕ;  A : In1 (y.ofLp 0) a (2 ^ l);  B : In1 (y.ofLp 1) b (2 ^ l);  D : In1 (y.ofLp 2) d (2 ^ l)
  --> h : tree l a b d = 0
  rw [tree] at h
  --> h : (if 0 < Numerics.val l (ix 0 (2 ^ l) a b d) (ix 1 (2 ^ l) a b d) (ix 2 (2 ^ l) a b d) (ix 3 (2 ^ l) a b d) (ix 4 (2 ^ l) a b d) then 0 else if l = 0 then 1 else ∑ i ∈ range 2, ∑ j ∈ range 2, ∑ k ∈ range 2, tree (l - 1) (a + i * 2 ^ (l - 1)) (b + j * 2 ^ (l - 1)) (d + k * 2 ^ (l - 1))) = 0
  split_ifs at h with H l0
  --> H : 0 < Numerics.val l (ix 0 (2 ^ l) a b d) (ix 1 (2 ^ l) a b d) (ix 2 (2 ^ l) a b d) (ix 3 (2 ^ l) a b d) (ix 4 (2 ^ l) a b d)
  --> h : 0 = 0
  · unfold Numerics.val at H
    split_ifs at H with K
    swap;/-> K : ¬ix 0 (2 ^ l) a b d + ix 1 (2 ^ l) a b d + ix 2 (2 ^ l) a b d + ix 3 (2 ^ l) a b d + ix 4 (2 ^ l) a b d < 1000000;  H : 0 < -1 -/ linarith
    --> K : ix 0 (2 ^ l) a b d + ix 1 (2 ^ l) a b d + ix 2 (2 ^ l) a b d + ix 3 (2 ^ l) a b d + ix 4 (2 ^ l) a b d < 1000000
    have L (c) (hc:c<5):=ix_ok F e0 e1 A B D c hc (by interval_cases c <;> omega)
    --> L : ∀ c < 5, Loc e y l c (ix c (2 ^ l) a b d)
    have X:=sum_le_sum (s:=range 5) fun c hc=>(sum_le_sum (s:=range c) fun d hd=>pair_ok F e0 e1 (L d ((mem_range.1 hd).trans (mem_range.1 hc))) (L c (mem_range.1 hc)))
    --> X : ∑ i ∈ range 5, ∑ i_1 ∈ range i, XX e y i_1 i ≤ ∑ i ∈ range 5, ∑ i_1 ∈ range i, pair l i_1 i (ix i_1 (2 ^ l) a b d) (ix i (2 ^ l) a b d)
    have U (c hc):=(L c hc).2.2.2.1 _ (cs_self e0 c y).1 (cs_self e0 c y).2
    --> U : ∀ c < 5, (fun x => tb (l + 1) c x (ix c (2 ^ l) a b d)) 0 ≤ ee c (rho e c y) (cs e c c y)
    have Y (c hc):=(L c hc).2.2.2.2.2.2.1
    --> Y : ∀ c < 5, (fun x => tb (l + 1) c x (ix c (2 ^ l) a b d)) 3 ≤ -2 * SS c 3 (rho e c y)
    have Z:=(L 0 (by simp)).2.2.2.2.2.2.2 _ (cs_self e0 0 y).1 (cs_self e0 0 y).2
    --> Z : (fun x => tb (l + 1) 0 x (ix 0 (2 ^ l) a b d)) 4 ≤ ee 0 (rho e 0 y) (cs e 0 0 y) + GG 0 (rho e 0 y)
    have p:=F.2.2.2.1.1
    --> p : 0 < par 0
    generalize hE:min 1 (Real.exp _)=E at H
    --> E : ℝ
    --> hE : min 1 (Real.exp (tb (l + 1) 1 3 (ix 1 (2 ^ l) a b d) + tb (l + 1) 2 3 (ix 2 (2 ^ l) a b d) + tb (l + 1) 3 3 (ix 3 (2 ^ l) a b d) + tb (l + 1) 4 3 (ix 4 (2 ^ l) a b d))) = E
    have E0:0≤E := by rw [←hE];/-> ⊢ 0 ≤ min 1 (Real.exp (tb (l + 1) 1 3 (ix 1 (2 ^ l) a b d) + tb (l + 1) 2 3 (ix 2 (2 ^ l) a b d) + tb (l + 1) 3 3 (ix 3 (2 ^ l) a b d) + tb (l + 1) 4 3 (ix 4 (2 ^ l) a b d))) -/ positivity
    have E1:0≤1-E := by rw [←hE];/-> ⊢ 0 ≤ 1 - min 1 (Real.exp (tb (l + 1) 1 3 (ix 1 (2 ^ l) a b d) + tb (l + 1) 2 3 (ix 2 (2 ^ l) a b d) + tb (l + 1) 3 3 (ix 3 (2 ^ l) a b d) + tb (l + 1) 4 3 (ix 4 (2 ^ l) a b d))) -/ simp
    have W:GG 0 (rho e 0 y)*E≤par 0*sw e y := by
      rw [←hE,GG];refine (mul_le_mul_of_nonneg_left (min_le_right _ _) (by positivity)).trans ?_
      --> ⊢ par 0 * Real.exp (par 1 - par 0 * rho e 0 y ^ 2 + -2 * SS 0 3 (rho e 0 y)) * Real.exp (tb (l + 1) 1 3 (ix 1 (2 ^ l) a b d) + tb (l + 1) 2 3 (ix 2 (2 ^ l) a b d) + tb (l + 1) 3 3 (ix 3 (2 ^ l) a b d) + tb (l + 1) 4 3 (ix 4 (2 ^ l) a b d)) ≤ par 0 * sw e y
      rw [mul_assoc,←Real.exp_add]
      --> ⊢ par 0 * Real.exp (par 1 - par 0 * rho e 0 y ^ 2 + -2 * SS 0 3 (rho e 0 y) + …) ≤ par 0 * sw e y
      refine mul_le_mul_of_nonneg_left (Real.exp_le_exp.2 ?_) p.le
      --> ⊢ … + … ≤ par 1 - par 0 * rho e 0 y ^ 2 - 2 * PP e y
      simp only [PP,sum_range_succ,sum_range_zero]
      --> ⊢ … ≤ par 1 - par 0 * rho e 0 y ^ 2 - 2 * (0 + SS 0 3 (rho e 0 y) + SS 1 3 (rho e 1 y) + SS 2 3 (rho e 2 y) + SS 3 3 (rho e 3 y) + SS 4 3 (rho e 4 y))
      linarith only [Y 1 (by simp),Y 2 (by simp),Y 3 (by simp),Y 4 (by simp)]
    simp only [EL,sum_range_succ,sum_range_zero] at X ⊢
    --> ⊢ 0 ≤ mu + par 0 * sw e y + (0 + (ee 0 (rho e 0 y) (cs e 0 0 y) - 0) + (ee 1 (rho e 1 y) (cs e 1 1 y) - (0 + XX e y 0 1)) + (ee 2 (rho e 2 y) (cs e 2 2 y) - (0 + XX e y 0 2 + XX e y 1 2)) + (ee 3 (rho e 3 y) (cs e 3 3 y) - (0 + XX e y 0 3 + XX e y 1 3 + XX e y 2 3)) + (ee 4 (rho e 4 y) (cs e 4 4 y) - (0 + XX e y 0 4 + XX e y 1 4 + XX e y 2 4 + XX e y 3 4)))
    linarith only [X,W,H,mul_le_mul_of_nonneg_left Z E0,mul_le_mul_of_nonneg_left (U 0 (by simp)) E1,U 1 (by simp),U 2 (by simp),U 3 (by simp),U 4 (by simp)]
  --> H : ¬0 < Numerics.val l (ix 0 (2 ^ l) a b d) (ix 1 (2 ^ l) a b d) (ix 2 (2 ^ l) a b d) (ix 3 (2 ^ l) a b d) (ix 4 (2 ^ l) a b d)
  --> l0 : ¬l = 0
  --> h : ∑ i ∈ range 2, ∑ j ∈ range 2, ∑ k ∈ range 2, tree (l - 1) (a + i * 2 ^ (l - 1)) (b + j * 2 ^ (l - 1)) (d + k * 2 ^ (l - 1)) = 0
  · obtain ⟨m,rfl⟩:=Nat.exists_eq_succ_of_ne_zero l0
    --> m : ℕ
    --> ih : ∀ m_1 < m.succ, ∀ (a b d : ℕ), In1 (y.ofLp 0) a (2 ^ m_1) → In1 (y.ofLp 1) b (2 ^ m_1) → In1 (y.ofLp 2) d (2 ^ m_1) → tree m_1 a b d = 0 → 0 ≤ EL e y
    --> A : In1 (y.ofLp 0) a (2 ^ m.succ);  B : In1 (y.ofLp 1) b (2 ^ m.succ)
    --> D : In1 (y.ofLp 2) d (2 ^ m.succ)
    --> H : ¬0 < Numerics.val m.succ (ix 0 (2 ^ m.succ) a b d) (ix 1 (2 ^ m.succ) a b d) (ix 2 (2 ^ m.succ) a b d) (ix 3 (2 ^ m.succ) a b d) (ix 4 (2 ^ m.succ) a b d)
    --> l0 : ¬m.succ = 0
    --> h : ∑ i ∈ range 2, ∑ j ∈ range 2, ∑ k ∈ range 2, tree (m.succ - 1) (a + i * 2 ^ (m.succ - 1)) (b + j * 2 ^ (m.succ - 1)) (d + k * 2 ^ (m.succ - 1)) = 0
    have s {t x} (h:In1 t x (2^(m+1))) : ∃i∈range 2,In1 t (x+i*2^m) (2^m) := by
      unfold In1 at *
      --> ih : ∀ m_1 < m.succ, ∀ (a b d : ℕ), ↑a ≤ 1000 * y.ofLp 0 + 8192 ∧ 1000 * y.ofLp 0 + 8192 ≤ ↑a + ↑(2 ^ m_1) → ↑b ≤ 1000 * y.ofLp 1 + 8192 ∧ 1000 * y.ofLp 1 + 8192 ≤ ↑b + ↑(2 ^ m_1) → ↑d ≤ 1000 * y.ofLp 2 + 8192 ∧ 1000 * y.ofLp 2 + 8192 ≤ ↑d + ↑(2 ^ m_1) → tree m_1 a b d = 0 → 0 ≤ EL e y
      --> A : ↑a ≤ 1000 * y.ofLp 0 + 8192 ∧ 1000 * y.ofLp 0 + 8192 ≤ ↑a + ↑(2 ^ m.succ)
      --> B : ↑b ≤ 1000 * y.ofLp 1 + 8192 ∧ 1000 * y.ofLp 1 + 8192 ≤ ↑b + ↑(2 ^ m.succ)
      --> D : ↑d ≤ 1000 * y.ofLp 2 + 8192 ∧ 1000 * y.ofLp 2 + 8192 ≤ ↑d + ↑(2 ^ m.succ)
      --> h : ↑x ≤ 1000 * t + 8192 ∧ 1000 * t + 8192 ≤ ↑x + ↑(2 ^ (m + 1))
      --> ⊢ ∃ i ∈ range 2, ↑(x + i * 2 ^ m) ≤ 1000 * t + 8192 ∧ 1000 * t + 8192 ≤ ↑(x + i * 2 ^ m) + ↑(2 ^ m)
      push_cast [pow_succ] at h ⊢
      --> h : ↑x ≤ 1000 * t + 8192 ∧ 1000 * t + 8192 ≤ ↑x + 2 ^ m * 2
      --> ⊢ ∃ i ∈ range 2, ↑x + ↑i * 2 ^ m ≤ 1000 * t + 8192 ∧ 1000 * t + 8192 ≤ ↑x + ↑i * 2 ^ m + 2 ^ m
      rcases le_total (1000*t+8192) (x+2^m) with q|q
      --> q : 1000 * t + 8192 ≤ ↑x + 2 ^ m
      · exact ⟨0,by simp,by simpa using h.1,by simpa using q⟩
      --> q : ↑x + 2 ^ m ≤ 1000 * t + 8192
      · exact ⟨1,by simp,by simpa using q,by push_cast;/-> ⊢ 1000 * t + 8192 ≤ ↑x + 1 * 2 ^ m + 2 ^ m -/ linarith [h.2]⟩
    obtain ⟨i,hi,A⟩:=s A
    --> i : ℕ;  hi : i ∈ range 2;  A : In1 (y.ofLp 0) (a + i * 2 ^ m) (2 ^ m)
    obtain ⟨j,hj,B⟩:=s B
    --> j : ℕ;  hj : j ∈ range 2;  B : In1 (y.ofLp 1) (b + j * 2 ^ m) (2 ^ m)
    obtain ⟨k,hk,D⟩:=s D
    --> k : ℕ;  hk : k ∈ range 2;  D : In1 (y.ofLp 2) (d + k * 2 ^ m) (2 ^ m)
    simp only [sum_eq_zero_iff] at h
    --> h : ∀ i ∈ range 2, ∀ i_1 ∈ range 2, ∀ i_2 ∈ range 2, tree (m.succ - 1) (a + i * 2 ^ (m.succ - 1)) (b + i_1 * 2 ^ (m.succ - 1)) (d + i_2 * 2 ^ (m.succ - 1)) = 0
    exact ih m (by omega) _ _ _ A B D (h i hi j hj k hk)
lemma zz_b (c) : 0≤zz c := Nat.cast_nonneg _
lemma EL_ok (F:Facts) {e} (e0:0<e) (e1:e≤1e-6) (y:Space) : 0≤EL e y := by
  by_cases h:∀k,|y k|≤8
  --> h : ∀ (k : Fin 3), |y.ofLp k| ≤ 8
  · have s (k) : ∃i<32,In1 (y k) (i*512) (2^9) := by
      obtain ⟨_,_⟩:=abs_le.1 (h k)
      --> left✝ : -8 ≤ y.ofLp k;  right✝ : y.ofLp k ≤ 8
      obtain ⟨i,hi,a,b⟩:=grid 32 (by simp) ((1000*y k+8192)/512) (by linarith) (by push_cast;/-> ⊢ (1000 * y.ofLp k + 8192) / 512 ≤ 32 -/ linarith)
      --> i : ℕ;  hi : i < 32;  a : ↑i ≤ (1000 * y.ofLp k + 8192) / 512
      --> b : (1000 * y.ofLp k + 8192) / 512 ≤ ↑i + 1
      refine ⟨i,hi,?_,?_⟩ <;> push_cast <;> linarith
    choose i a b using s
    --> i : Fin 3 → ℕ;  a : ∀ (k : Fin 3), i k < 32;  b : ∀ (k : Fin 3), In1 (y.ofLp k) (i k * 512) (2 ^ 9)
    exact tree_ok F e0 e1 9 _ _ _ (b 0) (b 1) (b 2) (F.2.2.2.2.2.2.2.1 _ (a 2) _ (a 1) _ (a 0))
  --> h : ¬∀ (k : Fin 3), |y.ofLp k| ≤ 8
  push Not at h
  --> h : ∃ k, 8 < |y.ofLp k|
  obtain ⟨k,h⟩:=h
  --> k : Fin 3;  h : 8 < |y.ofLp k|
  have r (c) (hc:c<5) : 3≤rho e c y := by
    have a:|ctr c k|≤5 := by interval_cases c <;> fin_cases k <;> norm_num [ctr,nx,ny,nz,abs_le]
    have b:|y k-ctr c k|≤rho e c y := Real.abs_le_sqrt (by linarith [single_le_sum (fun k _=>sq_nonneg (y k-ctr c k)) (mem_univ k)])
    linarith [abs_sub_abs_le_abs_sub (y k) (ctr c k)]
  have:∑c∈range 5,-(zz c/3)≤∑c∈range 5,(ee c (rho e c y) (cs e c c y)-∑d∈range c,XX e y d c) := sum_le_sum fun c hc=>by
    --> c : ℕ;  hc : c ∈ range 5  ⊢ -(zz c / 3) ≤ ee c (rho e c y) (cs e c c y) - ∑ d ∈ range c, XX e y d c
    rw [mem_range] at hc
    --> hc : c < 5
    simp [ee,XX,SS0 F hc (r c hc),neg_div]
    --> ⊢ zz c / rho e c y ≤ zz c / 3
    exact div_le_div_of_nonneg_left (zz_b c) (by simp) (r c hc)
  have p:0<par 0*sw e y:=mul_pos F.2.2.2.1.1 (Real.exp_pos _)
  have q:0≤ mu+∑c∈range 5,-(zz c/3) := by norm_num [sum_range_succ,mu,zz]
  unfold EL;/-> ⊢ 0 ≤ mu + par 0 * sw e y + ∑ c ∈ range 5, (ee c (rho e c y) (cs e c c y) - ∑ d ∈ range c, XX e y d c) -/ linarith
lemma sw_ok (F:Facts) {e} (e0:0<e) (y) : sw e y≤ min 1 (par 2-par 3*Real.exp (-par 5*rho e 0 y^2)+par 4*Real.exp (-par 6*rho e 0 y^2)) := by
  have g (c) (h:rho e c y≤3) : ∃i:ℕ,i<600000 ∧ i/200000≤rho e c y ∧ rho e c y≤(i+1)/200000 := by
    obtain ⟨i,hi,a,b⟩:=grid 600000 (by simp) (200000*rho e c y) (by linarith [rho_pos e0 c y]) (by push_cast;/-> ⊢ 200000 * rho e c y ≤ 600000 -/ linarith)
    --> i : ℕ;  hi : i < 600000;  a : ↑i ≤ 200000 * rho e c y;  b : 200000 * rho e c y ≤ ↑i + 1
    exact ⟨i,hi,by linarith,by linarith⟩
  have o (c) (hc:c<4) : -0.0001≤2*SS (c+1) 3 (rho e (c+1) y) := by
    rcases le_total (rho e (c+1) y) 3 with h|h
    --> h : rho e (c + 1) y ≤ 3
    · obtain ⟨i,hi,a,b⟩:=g _ h
      --> i : ℕ;  hi : i < 600000;  a : ↑i / 200000 ≤ rho e (c + 1) y;  b : rho e (c + 1) y ≤ (↑i + 1) / 200000
      exact (F.2.2.1 i hi c hc).trans (sl_le _ _ _ a b)
    --> h : 3 ≤ rho e (c + 1) y
    · rw [SS0 F (by omega) h] <;> norm_num
  have s:sw e y≤Real.exp (par 1-par 0*rho e 0 y^2-2*SS 0 3 (rho e 0 y)+0.0004) := by
    apply Real.exp_le_exp.2
    --> ⊢ par 1 - par 0 * rho e 0 y ^ 2 - 2 * PP e y ≤ par 1 - par 0 * rho e 0 y ^ 2 - 2 * SS 0 3 (rho e 0 y) + 4e-4
    simp only [PP,sum_range_succ,sum_range_zero]
    --> ⊢ par 1 - par 0 * rho e 0 y ^ 2 - 2 * (0 + SS 0 3 (rho e 0 y) + SS 1 3 (rho e 1 y) + SS 2 3 (rho e 2 y) + SS 3 3 (rho e 3 y) + SS 4 3 (rho e 4 y)) ≤ …
    linarith [o 0 (by simp),o 1 (by simp),o 2 (by simp),o 3 (by simp)]
  obtain ⟨p0,p3,p4,p5,-,p6⟩:=F.2.2.2.1
  --> p0 : 0 < par 0;  p3 : 0 ≤ par 3;  p4 : 0 ≤ par 4;  p5 : 0 ≤ par 5;  p6 : 0 ≤ par 6
  have:=rho_pos e0 0 y
  --> this : 0 < rho e 0 y
  refine s.trans ?_
  --> ⊢ Real.exp (par 1 - par 0 * rho e 0 y ^ 2 - 2 * SS 0 3 (rho e 0 y) + 4e-4) ≤ …
  rcases le_total (rho e 0 y) 3 with h|h
  --> h : rho e 0 y ≤ 3
  · obtain ⟨i,hi,a,b⟩:=g _ h
    --> i : ℕ;  hi : i < 600000;  a : ↑i / 200000 ≤ rho e 0 y;  b : rho e 0 y ≤ (↑i + 1) / 200000
    have:=sl_le 0 3 2 a b
    --> this : sl 0 3 2 (↑i / 200000) ((↑i + 1) / 200000) ≤ 2 * SS 0 3 (rho e 0 y)
    refine le_trans ?_ ((sub_nonneg.1 (F.2.1 i hi)).trans ?_)
    --> ⊢ … ≤ Real.exp (par 1 - par 0 * (↑i / 200000) ^ 2 - sl 0 3 2 (↑i / 200000) ((↑i + 1) / 200000) + 4e-4)
    · gcongr
    --> ⊢ min 1 (par 2 - par 3 * Real.exp (-par 5 * (↑i / 200000) ^ 2) + par 4 * Real.exp (-par 6 * ((↑i + 1) / 200000) ^ 2)) ≤ …
    · simp only [neg_mul];/-> ⊢ min 1 (par 2 - par 3 * Real.exp (-(par 5 * (↑i / 200000) ^ 2)) + par 4 * Real.exp (-(par 6 * ((↑i + 1) / 200000) ^ 2))) ≤ min 1 (par 2 - par 3 * Real.exp (-(par 5 * rho e 0 y ^ 2)) + par 4 * Real.exp (-(par 6 * rho e 0 y ^ 2))) -/ gcongr
  --> h : 3 ≤ rho e 0 y
  · have:9≤rho e 0 y^2 := by nlinarith
    refine le_trans ?_ (F.2.2.2.2.1.trans (min_le_min le_rfl (le_add_of_le_of_nonneg ?_ (by positivity))))
    --> ⊢ Real.exp (par 1 - par 0 * rho e 0 y ^ 2 - 2 * SS 0 3 (rho e 0 y) + 4e-4) ≤ Real.exp (par 1 - par 0 * 9 + 4e-4)
    · rw [SS0 F (by simp) h 3 (by simp),mul_zero,sub_zero];/-> ⊢ Real.exp (par 1 - par 0 * rho e 0 y ^ 2 + 4e-4) ≤ Real.exp (par 1 - par 0 * 9 + 4e-4) -/ gcongr
    --> ⊢ par 2 - par 3 * Real.exp (-par 5 * 9) ≤ par 2 - par 3 * Real.exp (-par 5 * rho e 0 y ^ 2)
    · simp only [neg_mul];/-> ⊢ par 2 - par 3 * Real.exp (-(par 5 * 9)) ≤ par 2 - par 3 * Real.exp (-(par 5 * rho e 0 y ^ 2)) -/ gcongr
end

noncomputable section
open Finset
section
variable {X Y:Type} [MeasurableSpace X] [MeasurableSpace Y]
structure BM (f:X→ℝ) : Prop where
  m : Measurable f
  b : ∃C,∀x,‖f x‖≤C
lemma BM.c (c:ℝ) : BM fun _:X=>c := ⟨measurable_const,_,fun _=>le_rfl⟩
lemma BM.add {f g:X→ℝ} : BM f→BM g→BM fun x=>f x+g x := fun ⟨a,_,b⟩ ⟨c,_,d⟩=>⟨a.add c,_,fun x=>norm_add_le_of_le (b x) (d x)⟩
lemma BM.sub {f g:X→ℝ} : BM f→BM g→BM fun x=>f x-g x := fun ⟨a,_,b⟩ ⟨c,_,d⟩=>⟨a.sub c,_,fun x=>norm_sub_le_of_le (b x) (d x)⟩
lemma BM.mul {f g:X→ℝ} : BM f→BM g→BM fun x=>f x*g x := fun ⟨a,_,b⟩ ⟨c,_,d⟩=>⟨a.mul c,_,fun x=>norm_mul_le_of_le (b x) (d x)⟩
lemma BM.sq {f:X→ℝ} (h:BM f) : BM fun x=>f x^2 := by simpa only [pow_two] using h.mul h
lemma BM.comp {f:X→ℝ} (h:BM f) (g:Y→X) (m:Measurable g:=by fun_prop) : BM fun x=>f (g x) := ⟨h.m.comp m,h.b.imp fun _ h _=>h _⟩
lemma BM.i {f:X→ℝ} (h:BM f) {μ:Measure X} [IsFiniteMeasure μ] : Integrable f μ := h.b.elim fun C b=>.of_bound h.m.aestronglyMeasurable C (.of_forall b)
variable (μ:Measure X) (ν:Measure Y) [IsProbabilityMeasure μ] [IsProbabilityMeasure ν]
lemma BM.av {f:X×Y→ℝ} (h:BM f) : BM fun y=>∫x,f (x,y) ∂μ :=
  ⟨h.m.stronglyMeasurable.integral_prod_left'.measurable,h.b.elim fun _ b=>⟨_,fun _=>norm_integral_le_of_norm_le_const (.of_forall fun _=>b _)⟩⟩
def Va (f:X→ℝ) := ∫x,f x^2 ∂μ-(∫x,f x ∂μ)^2
lemma isq {f g:X→ℝ} (a:BM f) (b:BM g) : ∫x,(f x-g x)^2 ∂μ=∫x,f x^2 ∂μ-2*∫x,f x*g x ∂μ+∫x,g x^2 ∂μ := by
  simp only [sub_sq,mul_assoc]
  --> ⊢ ∫ (x : X), f x ^ 2 - 2 * (f x * g x) + g x ^ 2 ∂μ = …
  have c:=(BM.c 2).mul (a.mul b)
  --> c : BM fun x => 2 * (f x * g x)
  rw [integral_add (a.sq.sub c).i b.sq.i,integral_sub a.sq.i c.i,integral_const_mul]
lemma Va_le {f:X→ℝ} (a:BM f) (c) : Va μ f≤∫x,(f x-c)^2 ∂μ := by
  rw [isq μ a (.c c),integral_mul_const,Va];simp;/-> ⊢ ∫ (x : X), f x ^ 2 ∂μ ≤ ∫ (x : X), f x ^ 2 ∂μ - 2 * ((∫ (x : X), f x ∂μ) * c) + c ^ 2 + (∫ (x : X), f x ∂μ) ^ 2 -/ nlinarith [sq_nonneg (c-∫x,f x ∂μ)]
lemma jen {f:X→ℝ} (a:BM f) : (∫x,f x ∂μ)^2≤∫x,f x^2 ∂μ := by
  have:0≤∫x,(f x-∫x,f x ∂μ)^2 ∂μ := by positivity
  rw [isq μ a (.c _),integral_mul_const] at this;simp at this;/-> this : 0 ≤ ∫ (x : X), f x ^ 2 ∂μ - 2 * ((∫ (a : X), f a ∂μ) * ∫ (a : X), f a ∂μ) + (∫ (a : X), f a ∂μ) ^ 2 -/ linarith
lemma tens {f p q:X×Y→ℝ} (a:BM f) (b:BM p) (c:BM q) (P:∀y,Va μ (fun x=>f (x,y))≤∫x,p (x,y) ∂μ) (Q:∀x,Va ν (fun y=>f (x,y))≤∫y,q (x,y) ∂ν) : Va (μ.prod ν) f≤∫z,p z+q z ∂μ.prod ν := by
  have k:=a.av μ
  --> k : BM fun y => ∫ (x : X), f (x, y) ∂μ
  have h:BM fun x=>∫y,f (x,y) ∂ν:=(a.comp Prod.swap).av ν
  have K:=k.comp (Prod.snd:X×Y→Y)
  --> K : BM fun x => ∫ (x_1 : X), f (x_1, x.2) ∂μ
  have I {g:X×Y→ℝ} (h:BM g):Integrable g (μ.prod ν):=h.i
  have A:=integral_mono ((I a.sq).integral_prod_right.sub k.sq.i) (I b).integral_prod_right P
  --> A : ∫ (x : Y), ((fun y => ∫ (x : X), f (x, y) ^ 2 ∂μ) - fun x => (∫ (x_1 : X), f (x_1, x) ∂μ) ^ 2) x ∂ν ≤ ∫ (x : Y), ∫ (x_1 : X), p (x_1, x) ∂μ ∂ν
  have B:=integral_mono ((I a.sq).integral_prod_left.sub h.sq.i) (I c).integral_prod_left Q
  --> B : ∫ (x : X), ((fun x => ∫ (y : Y), f (x, y) ^ 2 ∂ν) - fun x => (∫ (y : Y), f (x, y) ∂ν) ^ 2) x ∂μ ≤ ∫ (x : X), ∫ (y : Y), q (x, y) ∂ν ∂μ
  rw [integral_sub' (I a.sq).integral_prod_right k.sq.i,←integral_prod_symm _ (I a.sq),←integral_prod_symm _ (I b)] at A
  --> A : ∫ (z : X × Y), f z ^ 2 ∂μ.prod ν - ∫ (a : Y), (∫ (x : X), f (x, a) ∂μ) ^ 2 ∂ν ≤ ∫ (z : X × Y), p z ∂μ.prod ν
  rw [integral_sub' (I a.sq).integral_prod_left h.sq.i,←integral_prod _ (I a.sq),←integral_prod _ (I c)] at B
  --> B : ∫ (z : X × Y), f z ^ 2 ∂μ.prod ν - ∫ (a : X), (∫ (y : Y), f (a, y) ∂ν) ^ 2 ∂μ ≤ ∫ (z : X × Y), q z ∂μ.prod ν
  have C:=(Va_le μ h (∫y,∫x,f (x,y) ∂μ ∂ν)).trans (integral_mono (h.sub (.c _)).sq.i (I (a.sub K).sq).integral_prod_left fun x=>by
    --> x : X
    --> ⊢ (∫ (y : Y), f (x, y) ∂ν - ∫ (y : Y), ∫ (x : X), f (x, y) ∂μ ∂ν) ^ 2 ≤ ∫ (y : Y), (f (x, y) - ∫ (x_1 : X), f (x_1, (x, y).2) ∂μ) ^ 2 ∂ν
    have:=jen ν ((a.comp (Prod.mk x)).sub k)
    --> this : (∫ (x_1 : Y), f (x, x_1) - ∫ (x : X), f (x, x_1) ∂μ ∂ν) ^ 2 ≤ ∫ (x_1 : Y), (f (x, x_1) - ∫ (x : X), f (x, x_1) ∂μ) ^ 2 ∂ν
    rwa [integral_sub (a.comp (Prod.mk x)).i k.i] at this)
  --> C : (Va μ fun x => ∫ (y : Y), f (x, y) ∂ν) ≤ ∫ (x : X), ∫ (y : Y), (f (x, y) - ∫ (x_1 : X), f (x_1, (x, y).2) ∂μ) ^ 2 ∂ν ∂μ
  rw [←integral_prod _ (I (a.sub K).sq),isq _ a K,integral_prod_symm _ (I (a.mul K)),integral_prod_symm _ (I K.sq),Va,←integral_prod _ (I a)] at C
  --> C : ∫ (x : X), (∫ (y : Y), f (x, y) ∂ν) ^ 2 ∂μ - (∫ (z : X × Y), f z ∂μ.prod ν) ^ 2 ≤ ∫ (x : X × Y), f x ^ 2 ∂μ.prod ν - 2 * ∫ (y : Y), ∫ (x : X), f (x, y) * ∫ (x_1 : X), f (x_1, (x, y).2) ∂μ ∂μ ∂ν + ∫ (y : Y), ∫ (x : X), (∫ (x_1 : X), f (x_1, (x, y).2) ∂μ) ^ 2 ∂μ ∂ν
  simp [integral_mul_const,←sq] at C
  --> C : … ≤ ∫ (x : X × Y), f x ^ 2 ∂μ.prod ν - 2 * ∫ (y : Y), (∫ (x : X), f (x, y) ∂μ) ^ 2 ∂ν + ∫ (y : Y), (∫ (x : X), f (x, y) ∂μ) ^ 2 ∂ν + (∫ (z : X × Y), f z ∂μ.prod ν) ^ 2
  rw [integral_add b.i c.i,Va];/-> ⊢ ∫ (x : X × Y), f x ^ 2 ∂μ.prod ν - (∫ (x : X × Y), f x ∂μ.prod ν) ^ 2 ≤ ∫ (a : X × Y), p a ∂μ.prod ν + ∫ (a : X × Y), q a ∂μ.prod ν -/ linarith
end
def w1 (a x:ℝ) := Real.exp (-a*x^2)/√(Real.pi/a)
def gm (a:ℝ) : Measure ℝ := volume.withDensity fun x=>ENNReal.ofReal (w1 a x)
lemma w1p (a x) : 0≤w1 a x := by unfold w1;positivity
@[fun_prop] lemma w1c (a) : Continuous (w1 a) := by unfold w1;fun_prop
lemma w1i {a} (h:0<a) : Integrable (w1 a) := (integrable_exp_neg_mul_sq h).div_const _
lemma gmp {a} (h:0<a) : IsProbabilityMeasure (gm a) := ⟨by
  rw [gm,withDensity_apply _ .univ,Measure.restrict_univ,←ofReal_integral_eq_lintegral_ofReal (w1i h) (.of_forall (w1p a))]
  unfold w1;rw [integral_div,integral_gaussian,div_self (by positivity)];simp⟩
lemma gmi (a) (f:ℝ→ℝ) : ∫x,f x ∂gm a=∫x,f x*w1 a x := by
  rw [gm,integral_withDensity_eq_integral_toReal_smul (by fun_prop) (by simp)];simp [w1p,mul_comm]
lemma poi1 {a} (h:0<a) {u d:ℝ→ℝ} (U:BM u) (D:BM d) (c:Continuous d) (s:HasCompactSupport u) (H:∀x,HasDerivAt u (d x) x) : Va (gm a) u≤∫x,d x^2*(2*a)⁻¹ ∂gm a := by
  have:=gmp h
  --> this : IsProbabilityMeasure (gm a)
  have c2:Continuous fun x=>d x^2:=by fun_prop
  have sd:HasCompactSupport d := by rw [←funext fun x=>(H x).deriv];/-> ⊢ HasCompactSupport (deriv u) -/ exact s.deriv
  have i2:Integrable fun x=>d x^2:=c2.integrable_of_hasCompactSupport (sd.comp_left (g:=fun x:ℝ=>x^2) (by simp))
  let G:=fun x=>∫t in 0..x,d t^2
  have g (x):HasDerivAt G (d x^2) x:=(c2.integral_hasStrictDerivAt 0 x).hasDerivAt
  have b:BM G:=⟨(Differentiable.continuous fun x=>(g x).differentiableAt).measurable,_,fun x=>intervalIntegral.norm_integral_le_integral_norm_uIoc.trans (setIntegral_le_integral i2.norm (.of_forall fun _=>norm_nonneg _))⟩
  have I {f g:ℝ→ℝ} (b:BM f) (i:Integrable g):Integrable fun x=>f x*g x:=b.b.elim fun _ k=>i.bdd_mul b.m.aestronglyMeasurable (.of_forall k)
  have k (x):(u x-u 0)^2≤x*G x := by
    by_cases x0:x=0
    --> x0 : x = 0
    · simp [x0]
    --> x0 : ¬x = 0
    obtain ⟨m,hm⟩:∃m,u x-u 0=m*x:=⟨_,(div_mul_cancel₀ _ x0).symm⟩
    have M:Monotone fun t=>G t-2*m*u t+m^2*t:=monotone_of_hasDerivAt_nonneg (fun t=>((g t).sub ((H t).const_mul (2*m))).add ((hasDerivAt_id t).const_mul (m^2))) fun t=>by dsimp;/-> t : ℝ  ⊢ 0 ≤ d t ^ 2 - 2 * m * d t + m ^ 2 * 1 -/ nlinarith [sq_nonneg (d t-m)]
    have z:G 0=0:=by simp [G]
    rw [hm]
    --> ⊢ (m * x) ^ 2 ≤ x * G x
    rcases le_total 0 x with q|q <;> have t:=M q <;> simp only [z,eq_add_of_sub_eq hm] at t <;> nlinarith
  have w (x):HasDerivAt (w1 a) (-(2*a)*(x*w1 a x)) x := ((((hasDerivAt_pow 2 x).const_mul (-a)).exp).div_const _).congr_deriv (by simp [w1];/-> x : ℝ  ⊢ -(Real.exp (-(a * x ^ 2)) * (a * (2 * x))) / √(Real.pi / a) = -(2 * a * (x * (Real.exp (-(a * x ^ 2)) / √(Real.pi / a)))) -/ ring)
  have j:Integrable fun x=>x*w1 a x := by simpa only [w1,mul_div_assoc] using (integrable_mul_exp_neg_mul_sq h).div_const √(Real.pi/a)
  have p:=integral_mul_deriv_eq_deriv_mul_of_integrable (fun x _=>g x) (fun x _=>w x) (I b (j.const_mul _)) (I D.sq (w1i h)) (I b (w1i h))
  --> p : ∫ (x : ℝ), G x * (-(2 * a) * (x * w1 a x)) = -∫ (x : ℝ), d x ^ 2 * w1 a x
  simp only [mul_left_comm (G _) (-(2*a)),integral_const_mul] at p
  --> p : -(2 * a) * ∫ (a_1 : ℝ), G a_1 * (a_1 * w1 a a_1) = -∫ (x : ℝ), d x ^ 2 * w1 a x
  refine (Va_le _ U (u 0)).trans ?_
  --> ⊢ ∫ (x : ℝ), (u x - u 0) ^ 2 ∂gm a ≤ ∫ (x : ℝ), d x ^ 2 * (2 * a)⁻¹ ∂gm a
  rw [integral_mul_const,gmi,gmi]
  --> ⊢ ∫ (x : ℝ), (u x - u 0) ^ 2 * w1 a x ≤ (∫ (x : ℝ), d x ^ 2 * w1 a x) * (2 * a)⁻¹
  refine (integral_mono (I (U.sub (.c _)).sq (w1i h)) (I b j) fun x=>by dsimp only;nlinarith [k x,w1p a x]).trans ?_
  --> ⊢ ∫ (x : ℝ), G x * (x * w1 a x) ≤ (∫ (x : ℝ), d x ^ 2 * w1 a x) * (2 * a)⁻¹
  rw [le_mul_inv_iff₀ (by positivity)];/-> ⊢ (∫ (x : ℝ), G x * (x * w1 a x)) * (2 * a) ≤ ∫ (x : ℝ), d x ^ 2 * w1 a x -/ linarith
structure Cc {X:Type} [TopologicalSpace X] (f:X→ℝ) : Prop where
  c : Continuous f
  s : HasCompactSupport f
lemma Cc.bm {f:Space→ℝ} (h:Cc f) : BM f := ⟨h.c.measurable,h.s.exists_bound_of_continuous h.c⟩
def ev (k:Fin 3) : Space := EuclideanSpace.single k 1
def mk3 : ℝ×ℝ×ℝ ≃ₜ Space where
  toFun p := !₂[p.1,p.2.1,p.2.2]
  invFun y := (y 0,y 1,y 2)
  left_inv _ := rfl
  right_inv y := by ext k;/-> k : Fin 3  ⊢ ((fun p => !₂[p.1, p.2.1, p.2.2]) ((fun y => (y.ofLp 0, y.ofLp 1, y.ofLp 2)) y)).ofLp k = y.ofLp k -/ fin_cases k <;> rfl
  continuous_toFun := by fun_prop
  continuous_invFun := by fun_prop
lemma mk3p : MeasurePreserving mk3 := by
  have:MeasurePreserving mk3.symm.toMeasurableEquiv:=(((MeasurePreserving.id volume).prod (volume_preserving_finTwoArrow ℝ)).comp (volume_preserving_piFinSuccAbove (fun _:Fin 3=>ℝ) 0)).comp (PiLp.volume_preserving_ofLp (Fin 3))
  exact this.symm
def w3 (a) (y:Space) := w1 a (y 0)*(w1 a (y 1)*w1 a (y 2))
abbrev g3 (a) := (gm a).prod ((gm a).prod (gm a))
lemma g3i (a) (f:Space→ℝ) : ∫p,f (mk3 p) ∂g3 a=∫y,w3 a y*f y := by
  rw [←mk3p.integral_comp mk3.measurableEmbedding,g3,gm,prod_withDensity (by fun_prop) (by fun_prop),prod_withDensity (by fun_prop) (by fun_prop),integral_withDensity_eq_integral_toReal_smul (by fun_prop) (.of_forall fun _=>by finiteness)]
  --> ⊢ ∫ (x : ℝ × ℝ × ℝ), (ENNReal.ofReal (w1 a x.1) * (ENNReal.ofReal (w1 a x.2.1) * ENNReal.ofReal (w1 a x.2.2))).toReal • f (mk3 x) ∂volume.prod (volume.prod volume) = ∫ (x : ℝ × ℝ × ℝ), w3 a (mk3 x) * f (mk3 x) ∂volume
  simp only [ENNReal.toReal_mul,ENNReal.toReal_ofReal (w1p _ _)];/-> ⊢ ∫ (x : ℝ × ℝ × ℝ), (w1 a x.1 * (w1 a x.2.1 * w1 a x.2.2)) • f (mk3 x) ∂volume.prod (volume.prod volume) = … -/ rfl
section
variable {X:Type} [NormedAddCommGroup X] {f g:X→ℝ}
lemma Cc.l (h:Cc f) (c:Continuous g) : Cc fun x=>g x*f x := ⟨c.mul h.c,h.s.mul_left⟩
lemma Cc.r (h:Cc f) (c:Continuous g) : Cc fun x=>f x*g x := ⟨h.c.mul c,h.s.mul_right⟩
lemma Cc.k (h:Cc f) (c:ℝ) : Cc fun x=>c*f x := h.l continuous_const
lemma Cc.sq (h:Cc f) : Cc fun x=>f x^2 := by simpa only [pow_two] using h.r h.c
lemma Cc.add (h:Cc f) (k:Cc g) : Cc fun x=>f x+g x := ⟨h.c.add k.c,h.s.add k.s⟩
lemma Cc.sum {I} (s:Finset I) {f:I→X→ℝ} (h:∀i,Cc (f i)) : Cc fun x=>∑i∈s,f i x := by
  induction s using Finset.cons_induction with
  --> ⊢ Cc fun x => ∑ i ∈ ∅, f i x
  | empty => exact ⟨continuous_const (y:=0),HasCompactSupport.zero⟩
  --> a : I;  n : a ∉ s;  ih : Cc fun x => ∑ i ∈ s, f i x  ⊢ Cc fun x => ∑ i ∈ cons a s n, f i x
  | cons a s n ih => simpa only [sum_cons] using (h a).add ih
lemma Cc.i [MeasureSpace X] [OpensMeasurableSpace X] [IsFiniteMeasureOnCompacts (volume:Measure X)] (h:Cc f) : Integrable f := h.c.integrable_of_hasCompactSupport h.s
lemma Cc.d [NormedSpace ℝ X] (h:Cc f) (d:ContDiff ℝ 1 f) (v) : Cc fun x=>fderiv ℝ f x v := ⟨(d.continuous_fderiv (by simp)).clm_apply continuous_const,h.s.fderiv_apply ℝ v⟩
lemma lined [NormedSpace ℝ X] (d:ContDiff ℝ 1 f) (x v) (t:ℝ) : HasDerivAt (fun t:ℝ=>f (x+t•v)) (fderiv ℝ f (x+t•v) v) t :=
  (d.differentiable (by simp) _).hasFDerivAt.comp_hasDerivAt t (by simpa using ((hasDerivAt_id t).smul_const v).const_add x)
lemma fd_eq [NormedSpace ℝ X] (d:ContDiff ℝ 1 f) {x v r} (h:HasDerivAt (fun t:ℝ=>f (x+t•v)) r 0) : fderiv ℝ f x v=r := by simpa using (lined d x v 0).unique h
end
lemma mk3a (p) : mk3 p=!₂[p.1,p.2.1,p.2.2] := rfl
lemma poi3 {a} (h:0<a) {v:Space→ℝ} (c:Cc v) (d:ContDiff ℝ 1 v) : (∫y,w3 a y*v y^2)-(∫y,w3 a y*v y)^2≤∫y,w3 a y*∑k,fderiv ℝ v y (ev k)^2*(2*a)⁻¹ := by
  have:=gmp h
  --> this : IsProbabilityMeasure (gm a)
  have L (k) (l:ℝ→Space) (e:∀t,l t=l 0+t•ev k) : Va (gm a) (fun t=>v (l t))≤∫t,fderiv ℝ v (l t) (ev k)^2*(2*a)⁻¹ ∂gm a := by
    generalize l 0=x at e
    --> x : Space;  e : ∀ (t : ℝ), l t = x + t • ev k
    simp only [e]
    --> ⊢ (Va (gm a) fun t => v (x + t • ev k)) ≤ ∫ (t : ℝ), (fderiv ℝ v (x + t • ev k)) (ev k) ^ 2 * (2 * a)⁻¹ ∂gm a
    exact poi1 h (c.bm.comp fun t:ℝ=>x+t•ev k) ((c.d d _).bm.comp fun t:ℝ=>x+t•ev k) ((c.d d _).c.comp (f:=fun t:ℝ=>x+t•ev k) (by fun_prop)) (c.s.comp_isClosedEmbedding ((Homeomorph.addLeft x).isClosedEmbedding.comp (isClosedEmbedding_smul_left (by simp [ev])))) (lined d _ _)
  have b (k):=((c.d d (ev k)).bm.sq.mul (.c (2*a)⁻¹)).comp mk3 mk3.measurable
  --> b : ∀ (k : Fin 3), BM fun x => (fderiv ℝ v (mk3 x)) (ev k) ^ 2 * (2 * a)⁻¹
  have V:=c.bm.comp mk3 mk3.measurable
  --> V : BM fun x => v (mk3 x)
  have:=tens (gm a) ((gm a).prod (gm a)) V (b 0) ((b 1).add (b 2)) (fun y=>L 0 _ fun t=>by ext k;fin_cases k <;> simp [mk3a,ev]) fun x=>
    tens _ _ (V.comp (Prod.mk x)) ((b 1).comp (Prod.mk x)) ((b 2).comp (Prod.mk x)) (fun y=>L 1 _ fun t=>by ext k;fin_cases k <;> simp [mk3a,ev]) (fun y=>L 2 _ fun t=>by ext k;/-> x y t : ℝ;  k : Fin 3  ⊢ (mk3 (x, y, t)).ofLp k = (mk3 (x, y, 0) + t • ev 2).ofLp k -/ fin_cases k <;> simp [mk3a,ev])
  --> this : (Va ((gm a).prod ((gm a).prod (gm a))) fun x => v (mk3 x)) ≤ ∫ (z : ℝ × ℝ × ℝ), (fderiv ℝ v (mk3 z)) (ev 0) ^ 2 * (2 * a)⁻¹ + ((fderiv ℝ v (mk3 z)) (ev 1) ^ 2 * (2 * a)⁻¹ + (fderiv ℝ v (mk3 z)) (ev 2) ^ 2 * (2 * a)⁻¹) ∂(gm a).prod ((gm a).prod (gm a))
  simp only [←g3i,Fin.sum_univ_three,add_assoc];/-> ⊢ ∫ (p : ℝ × ℝ × ℝ), v (mk3 p) ^ 2 ∂g3 a - (∫ (p : ℝ × ℝ × ℝ), v (mk3 p) ∂g3 a) ^ 2 ≤ ∫ (p : ℝ × ℝ × ℝ), (fderiv ℝ v (mk3 p)) (ev 0) ^ 2 * (2 * a)⁻¹ + ((fderiv ℝ v (mk3 p)) (ev 1) ^ 2 * (2 * a)⁻¹ + (fderiv ℝ v (mk3 p)) (ev 2) ^ 2 * (2 * a)⁻¹) ∂g3 a -/ exact this
lemma gau {b:ℝ} (h:0<b) : ∫y:Space,Real.exp (-b*∑k,y k^2)=√(Real.pi/b)^3 := by
  rw [←(PiLp.volume_preserving_toLp (Fin 3)).integral_comp (MeasurableEquiv.toLp 2 _).measurableEmbedding]
  --> ⊢ ∫ (x : Fin 3 → ℝ), Real.exp (-b * ∑ k, (WithLp.toLp 2 x).ofLp k ^ 2) ∂volume = √(Real.pi / b) ^ 3
  simp only [mul_sum,Real.exp_sum]
  --> ⊢ ∫ (x : Fin 3 → ℝ), ∏ x_1, Real.exp (-b * x x_1 ^ 2) ∂volume = √(Real.pi / b) ^ 3
  rw [integral_fintype_prod_volume_eq_pow (fun x:ℝ=>Real.exp (-b*x^2)),integral_gaussian];/-> ⊢ √(Real.pi / b) ^ Fintype.card (Fin 3) = √(Real.pi / b) ^ 3 -/ simp
lemma w3e (a y) : w3 a y=Real.exp (-a*∑k,y k^2)/√(Real.pi/a)^3 := by
  simp only [w3,w1,Fin.sum_univ_three,mul_add,Real.exp_add];/-> ⊢ Real.exp (-a * y.ofLp 0 ^ 2) / √(Real.pi / a) * (Real.exp (-a * y.ofLp 1 ^ 2) / √(Real.pi / a) * (Real.exp (-a * y.ofLp 2 ^ 2) / √(Real.pi / a))) = Real.exp (-a * y.ofLp 0 ^ 2) * Real.exp (-a * y.ofLp 1 ^ 2) * Real.exp (-a * y.ofLp 2 ^ 2) / √(Real.pi / a) ^ 3 -/ ring
end

noncomputable section
open Numerics Finset
lemma dmax (n:ℕ) (x:ℝ) : HasDerivAt (fun x:ℝ=>max x 0^(n+2)) ((n+2)*max x 0^(n+1)) x := …  -- left out, as it's much like another proof
lemma dSS (c n r) : HasDerivAt (SS c (n+2)) (-(n+2)*SS c (n+1) r) r :=
  (HasDerivAt.fun_sum fun k _=>((dmax n _).comp r ((hasDerivAt_id' r).const_sub (kn c k))).const_mul (wt c k)).congr_deriv (by rw [SS,mul_sum];/-> ⊢ ∑ i ∈ range 12, wt c i * ((↑n + 2) * max (kn c i - r) 0 ^ (n + 1) * -1) = ∑ i ∈ range 12, -(↑n + 2) * (wt c i * max (kn c i - r) 0 ^ (n + 1)) -/ exact sum_congr rfl fun _ _=>by ring)
@[fun_prop] lemma cSS (c n) : Continuous (SS c n) := by unfold SS;/-> ⊢ Continuous fun r => ∑ k ∈ range 12, wt c k * max (kn c k - r) 0 ^ n -/ fun_prop
lemma sSS (c n) : ContDiff ℝ 1 (SS c (n+2)) := contDiff_one_iff_deriv.2 ⟨fun r=>(dSS c n r).differentiableAt,by rw [funext fun r=>(dSS c n r).deriv];/-> ⊢ Continuous fun r => -(↑n + 2) * SS c (n + 1) r -/ fun_prop⟩
lemma srho {e} (h:0<e) (c) : ContDiff ℝ 1 (rho e c) := ContDiff.sqrt (by fun_prop) fun _=>by positivity
lemma dco (y:Space) (k j c) : HasDerivAt (fun t:ℝ=>(y+t•ev k) j-ctr c j) (ev k j) 0 := ((hasDerivAt_mul_const (ev k j)).const_add (y j)).sub_const _
lemma drho {e} (h:0<e) (c y k) : HasDerivAt (fun t:ℝ=>rho e c (y+t•ev k)) (nn e c y k) 0 :=
  (((HasDerivAt.fun_sum (u:=univ) fun j _=>(dco y k j c).fun_pow 2).add_const e).sqrt (by positivity)).congr_deriv (by simp [ev,nn,rho];/-> ⊢ 2 * (y.ofLp k - (ctr c).ofLp k) / (2 * √(∑ x, (y.ofLp x - (ctr c).ofLp x) ^ 2 + e)) = (y.ofLp k - (ctr c).ofLp k) / √(∑ x, (y.ofLp x - (ctr c).ofLp x) ^ 2 + e) -/ ring)
def AA (e k y) := ∑c∈range 5,3*SS c 2 (rho e c y)*nn e c y k
lemma sAA {e} (h:0<e) (k) : ContDiff ℝ 1 (AA e k) := ContDiff.sum fun c _=>(contDiff_const.mul ((sSS c 0).comp (srho h c))).mul (ContDiff.div (by fun_prop) (srho h c) fun y=>(rho_pos h c y).ne')
lemma sPP {e} (h:0<e) : ContDiff ℝ 1 (PP e) := ContDiff.sum fun c _=>(sSS c 1).comp (srho h c)
lemma dPP {e} (h:0<e) (y k) : HasDerivAt (fun t:ℝ=>PP e (y+t•ev k)) (-AA e k y) 0 :=
  (HasDerivAt.fun_sum fun c _=>(dSS c 1 _).comp 0 (drho h c y k)).congr_deriv (by norm_num [AA])
def Ve (e y) := ∑c∈range 5,zz c/rho e c y
lemma cVe {e} (h:0<e) : Continuous (Ve e) := continuous_finset_sum _ fun c _=>continuous_const.div (srho h c).continuous fun y=>(rho_pos h c y).ne'
lemma ELe {e} (h:0<e) (y) : EL e y=mu+par 0*sw e y-Ve e y+∑k,(fderiv ℝ (AA e k) y (ev k)-AA e k y^2)/2 := by
  have d (k):fderiv ℝ (AA e k) y (ev k)=∑c∈range 5,(-6*SS c 1 (rho e c y)*nn e c y k^2+3*SS c 2 (rho e c y)*(1-nn e c y k^2)/rho e c y) := by
    refine fd_eq (sAA h k) (HasDerivAt.fun_sum fun c _=>?_)
    --> c : ℕ;  x✝ : c ∈ range 5
    --> ⊢ HasDerivAt (fun t => 3 * SS c 2 (rho e c (y + t • ev k)) * nn e c (y + t • ev k) k) … 0
    refine ((((dSS c 0 _).comp 0 (drho h c y k)).const_mul 3).mul ((dco y k k c).div (drho h c y k) (rho_pos h _ _).ne')).congr_deriv ?_
    --> ⊢ 3 * (-(↑0 + 2) * SS c (0 + 1) (rho e c (y + 0 • ev k)) * nn e c y k) * ((fun t => (y + t • ev k).ofLp k - (ctr c).ofLp k) / fun t => rho e c (y + t • ev k)) 0 + 3 * (SS c (0 + 2) ∘ fun t => rho e c (y + t • ev k)) 0 * (((ev k).ofLp k * rho e c (y + 0 • ev k) - ((y + 0 • ev k).ofLp k - (ctr c).ofLp k) * nn e c y k) / rho e c (y + 0 • ev k) ^ 2) = … + …
    have:=rho_pos h c y
    --> this : 0 < rho e c y
    simp [nn,ev];field_simp;/-> ⊢ 3 * (-(2 * SS c 1 (rho e c y) * (y.ofLp k - (ctr c).ofLp k) ^ 2 * rho e c y) + SS c 2 (rho e c y) * (rho e c y ^ 2 - (y.ofLp k - (ctr c).ofLp k) ^ 2)) = -(SS c 1 (rho e c y) * (y.ofLp k - (ctr c).ofLp k) ^ 2 * rho e c y * 6) + 3 * SS c 2 (rho e c y) * (rho e c y ^ 2 - (y.ofLp k - (ctr c).ofLp k) ^ 2) -/ ring
  simp only [d]
  --> ⊢ EL e y = mu + par 0 * sw e y - Ve e y + ∑ x, (∑ c ∈ range 5, (-6 * SS c 1 (rho e c y) * nn e c y x ^ 2 + 3 * SS c 2 (rho e c y) * (1 - nn e c y x ^ 2) / rho e c y) - AA e x y ^ 2) / 2
  simp only [EL,Ve,AA,ee,XX,cs,sum_range_succ,sum_range_zero,Fin.sum_univ_three];ring
lemma oneb (F:Facts) {e} (h:0<e) (e1:e≤1e-6) : ∃f:Space→ℝ,Continuous f ∧ Integrable (fun y=>f y^2) ∧ ∫y,f y^2≤tau ∧ ∀u,Cc u→ ContDiff ℝ 1 u→0≤(∫y,(∑k,fderiv ℝ u y (ev k)^2)/2+(mu-Ve e y)*u y^2)+(∫y,f y*u y)^2 := by
  obtain ⟨a0,p3,p4,p5,p5',p6⟩:=F.2.2.2.1
  --> a0 : 0 < par 0;  p3 : 0 ≤ par 3;  p4 : 0 ≤ par 4;  p5 : 0 ≤ par 5;  p5' : par 5 ≤ 1000
  --> p6 : 0 ≤ par 6
  let W:=fun y=>w3 (par 0) (y-ctr 0)
  have cW:Continuous W:=by unfold W w3;/-> ⊢ Continuous fun y => w1 (par 0) ((y - ctr 0).ofLp 0) * (w1 (par 0) ((y - ctr 0).ofLp 1) * w1 (par 0) ((y - ctr 0).ofLp 2)) -/ fun_prop
  have W0 (y):0≤W y:=by simp only [W,w3e];/-> ⊢ 0 ≤ Real.exp (-par 0 * ∑ x, (y - ctr 0).ofLp x ^ 2) / √(Real.pi / par 0) ^ 3 -/ positivity
  let E:=fun y=>Real.exp (-PP e y)
  have sE:ContDiff ℝ 1 E:=(sPP h).neg.exp
  have cE:=sE.continuous
  --> cE : Continuous E
  obtain ⟨K,K0,hK⟩:∃K,0<K ∧ ∀y,sw e y=K*W y*E y^2 := by
    refine ⟨Real.exp (par 1-par 0*e)*√(Real.pi/par 0)^3,by positivity,fun y=>?_⟩
    --> y : Space  ⊢ sw e y = Real.exp (par 1 - par 0 * e) * √(Real.pi / par 0) ^ 3 * W y * E y ^ 2
    simp only [W,w3e,E,sw,rho_sq h,PiLp.sub_apply]
    --> ⊢ Real.exp (par 1 - par 0 * (∑ x, (y.ofLp x - (ctr 0).ofLp x) ^ 2 + e) - 2 * PP e y) = … * (Real.exp (-par 0 * ∑ k, (y.ofLp k - (ctr 0).ofLp k) ^ 2) / √(Real.pi / par 0) ^ 3) * Real.exp (-PP e y) ^ 2
    rw [mul_assoc (Real.exp _),mul_div_cancel₀ _ (by positivity),sq (Real.exp _)]
    --> ⊢ … = Real.exp (par 1 - par 0 * e) * … * (Real.exp (-PP e y) * Real.exp (-PP e y))
    simp only [←Real.exp_add];congr 1;/-> ⊢ … - 2 * PP e y = par 1 - par 0 * e + -par 0 * … + (-PP e y + -PP e y) -/ ring
  have q:√(par 0*K)^2=par 0*K:=Real.sq_sqrt (by positivity)
  let G:=fun b y=>W y*Real.exp (-b*rho e 0 y^2)
  have g (b) (hb:0≤b):∫y,G b y=Real.exp (-b*e)*√(par 0/(par 0+b))^3 := by
    have this (y:Space):G b (y+ctr 0)=Real.exp (-b*e)/√(Real.pi/par 0)^3*Real.exp (-(par 0+b)*∑k,y k^2) := by
      simp only [G,W,w3e,rho_sq h,PiLp.add_apply,add_sub_cancel_right,neg_add,add_mul,mul_add,Real.exp_add];/-> ⊢ Real.exp (-par 0 * ∑ x, y.ofLp x ^ 2) / √(Real.pi / par 0) ^ 3 * (Real.exp (-b * ∑ x, y.ofLp x ^ 2) * Real.exp (-b * e)) = … * (Real.exp (-par 0 * ∑ x, y.ofLp x ^ 2) * Real.exp (-b * ∑ x, y.ofLp x ^ 2)) -/ ring
    rw [←integral_add_right_eq_self _ (ctr 0)]
    --> ⊢ ∫ (x : Space), G b (x + ctr 0) ∂volume = Real.exp (-b * e) * √(par 0 / (par 0 + b)) ^ 3
    simp only [this]
    --> ⊢ ∫ (x : Space), Real.exp (-b * e) / √(Real.pi / par 0) ^ 3 * Real.exp (-(par 0 + b) * ∑ x_1, x.ofLp x_1 ^ 2) ∂volume = …
    rw [integral_const_mul,gau (by positivity)]
    --> ⊢ … * √(Real.pi / (par 0 + b)) ^ 3 = …
    simp only [Real.sqrt_div Real.pi_pos.le,Real.sqrt_div a0.le];/-> ⊢ Real.exp (-b * e) / (√Real.pi / √(par 0)) ^ 3 * (√Real.pi / √(par 0 + b)) ^ 3 = Real.exp (-b * e) * (√(par 0) / √(par 0 + b)) ^ 3 -/ field_simp
  have gi (b) (hb:0≤b) (c):Integrable fun y=>c*G b y:=(Integrable.of_integral_ne_zero (by rw [g b hb];positivity)).const_mul c
  have i0:=(gi 0 le_rfl (par 2)).sub' (gi _ p5 (par 3))
  --> i0 : Integrable (fun a => par 2 * G 0 a - par 3 * G (par 5) a) volume
  have i1:=(i0.fun_add (gi _ p6 (par 4))).const_mul (par 0)
  --> i1 : Integrable (fun x => par 0 * (par 2 * G 0 x - par 3 * G (par 5) x + par 4 * G (par 6) x)) volume
  have le (y):(√(par 0*K)*(W y*E y))^2≤par 0*(par 2*G 0 y-par 3*G (par 5) y+par 4*G (par 6) y) := by
    have:=mul_le_mul_of_nonneg_left (le_min_iff.1 (sw_ok F h y)).2 (mul_nonneg a0.le (W0 y))
    --> this : par 0 * W y * sw e y ≤ par 0 * W y * (par 2 - par 3 * Real.exp (-par 5 * rho e 0 y ^ 2) + par 4 * Real.exp (-par 6 * rho e 0 y ^ 2))
    rw [hK] at this;rw [mul_pow,q];simp only [G,neg_zero,zero_mul,Real.exp_zero];/-> this : par 0 * W y * (K * W y * E y ^ 2) ≤ …  ⊢ par 0 * K * (W y * E y) ^ 2 ≤ par 0 * (par 2 * (W y * 1) - par 3 * (W y * Real.exp (-par 5 * rho e 0 y ^ 2)) + par 4 * (W y * Real.exp (-par 6 * rho e 0 y ^ 2))) -/ linarith
  have i2:Integrable fun y=>(√(par 0*K)*(W y*E y))^2:=i1.mono' (by fun_prop) (.of_forall fun y=>by rw [Real.norm_of_nonneg (sq_nonneg _)];/-> y : Space  ⊢ (√(par 0 * K) * (W y * E y)) ^ 2 ≤ par 0 * (par 2 * G 0 y - par 3 * G (par 5) y + par 4 * G (par 6) y) -/ exact le y)
  refine ⟨fun y=>√(par 0*K)*(W y*E y),by fun_prop,i2,(integral_mono i2 i1 le).trans (le_trans ?_ F.2.2.2.2.2.1),fun u c d=>?_⟩
  --> ⊢ ∫ (x : Space), par 0 * (par 2 * G 0 x - par 3 * G (par 5) x + par 4 * G (par 6) x) ≤ par 0 * (par 2 - par 3 * 0.999 * √(par 0 / (par 0 + par 5)) ^ 3 + par 4 * √(par 0 / (par 0 + par 6)) ^ 3)
  · rw [integral_const_mul,integral_add i0 (gi _ p6 _),integral_sub (gi 0 le_rfl _) (gi _ p5 _)]
    --> ⊢ par 0 * (((∫ (a : Space), par 2 * G 0 a) - ∫ (a : Space), par 3 * G (par 5) a) + ∫ (a : Space), par 4 * G (par 6) a) ≤ …
    simp only [integral_const_mul,g _ p5,g _ p6,g 0 le_rfl,←mul_assoc]
    --> ⊢ par 0 * (par 2 * Real.exp (-0 * e) * √(par 0 / (par 0 + 0)) ^ 3 - par 3 * Real.exp (-par 5 * e) * √(par 0 / (par 0 + par 5)) ^ 3 + par 4 * Real.exp (-par 6 * e) * √(par 0 / (par 0 + par 6)) ^ 3) ≤ …
    gcongr par 0*(?_-par 3*?_*_+?_*_)
    --> ⊢ par 2 * Real.exp (-0 * e) * √(par 0 / (par 0 + 0)) ^ 3 ≤ par 2
    · simp [a0.ne']
    --> ⊢ 0.999 ≤ Real.exp (-par 5 * e)
    · nlinarith only [Real.add_one_le_exp (-par 5*e),p5',e1,h]
    --> ⊢ par 4 * Real.exp (-par 6 * e) ≤ par 4
    · exact mul_le_of_le_one_right p4 (Real.exp_le_one_iff.2 (by nlinarith only [p6,h]))
  --> u : Space → ℝ;  c : Cc u;  d : ContDiff ℝ 1 u
  --> ⊢ 0 ≤ … + (∫ (y : Space), (fun y => √(par 0 * K) * (W y * E y)) y * u y) ^ 2
  let v:=fun y=>E y*u y
  have cv:Cc v:=c.l cE
  have dv:ContDiff ℝ 1 v:=sE.mul d
  have D (y k):fderiv ℝ v y (ev k)=E y*(fderiv ℝ u y (ev k)+AA e k y*u y):=fd_eq dv (((dPP h y k).neg.exp.mul (lined d y (ev k) 0)).congr_deriv (by simp [E];/-> y : Space;  k : Fin 3  ⊢ Real.exp (-PP e y) * AA e k y * u y + Real.exp (-PP e y) * (fderiv ℝ u y) (ev k) = Real.exp (-PP e y) * ((fderiv ℝ u y) (ev k) + AA e k y * u y) -/ ring))
  have P:=poi3 a0 (v:=fun y=>v (y+ctr 0)) ⟨cv.c.comp (by fun_prop),cv.s.comp_homeomorph (Homeomorph.addRight _)⟩ (dv.comp (by fun_prop))
  --> P : (∫ (y : Space), w3 (par 0) y * v (y + ctr 0) ^ 2) - (∫ (y : Space), w3 (par 0) y * v (y + ctr 0)) ^ 2 ≤ ∫ (y : Space), w3 (par 0) y * ∑ k, (fderiv ℝ (fun y => v (y + ctr 0)) y) (ev k) ^ 2 * (2 * par 0)⁻¹
  have T (f:Space→ℝ):∫y,w3 (par 0) y*f (y+ctr 0)=∫y,W y*f y := by
    rw [←integral_sub_right_eq_self _ (ctr 0)];/-> ⊢ ∫ (x : Space), w3 (par 0) (x - ctr 0) * f (x - ctr 0 + ctr 0) ∂volume = ∫ (y : Space), W y * f y -/ simp [W]
  simp only [fderiv_comp_add_right] at P
  --> P : … ≤ ∫ (y : Space), w3 (par 0) y * ∑ x, (fderiv ℝ v (y + ctr 0)) (ev x) ^ 2 * (2 * par 0)⁻¹
  rw [T v,T (v ·^2),T fun y=>∑k,fderiv ℝ v y (ev k)^2*(2*par 0)⁻¹] at P
  --> P : (∫ (y : Space), W y * v y ^ 2) - (∫ (y : Space), W y * v y) ^ 2 ≤ ∫ (y : Space), W y * ∑ k, (fderiv ℝ v y) (ev k) ^ 2 * (2 * par 0)⁻¹
  let J:=fun k y=>fderiv ℝ (AA e k) y (ev k)*u y^2+AA e k y*fderiv ℝ (u ·^2) y (ev k)
  have j1 (k):=c.sq.l (((sAA h k).continuous_fderiv (by simp)).clm_apply (continuous_const (y:=ev k)))
  --> j1 : ∀ (k : Fin 3), Cc fun x => (fderiv ℝ (AA e k) x) (ev k) * u x ^ 2
  have j2 (k):=(c.sq.d (d.pow 2) (ev k)).l (sAA h k).continuous
  --> j2 : ∀ (k : Fin 3), Cc fun x => AA e k x * (fderiv ℝ (fun x => u x ^ 2) x) (ev k)
  have j (k):Cc (J k):=(j1 k).add (j2 k)
  have z:∫y,∑k,J k y=0 := by
    rw [integral_finset_sum _ fun k _=>(j k).i];refine sum_eq_zero fun k _=>?_
    --> k : Fin 3;  x✝ : k ∈ univ  ⊢ ∫ (a : Space), J k a = 0
    rw [integral_add (j1 k).i (j2 k).i,integral_mul_fderiv_eq_neg_fderiv_mul_of_integrable (j1 k).i (j2 k).i (c.sq.l (sAA h k).continuous).i (fun x _=>(sAA h k).differentiable (by simp) x) (fun x _=>(d.pow 2).differentiable (by simp) x)];/-> ⊢ (∫ (a : Space), (fderiv ℝ (AA e k) a) (ev k) * u a ^ 2) + -∫ (x : Space), (fderiv ℝ (AA e k) x) (ev k) * u x ^ 2 = 0 -/ ring
  have k1:=((Cc.sum univ fun k=>(cv.d dv (ev k)).sq.r (continuous_const (y:=(2*par 0)⁻¹))).l cW).k (par 0*K)
  --> k1 : Cc fun x => par 0 * K * (W x * ∑ i, (fderiv ℝ v x) (ev i) ^ 2 * (2 * par 0)⁻¹)
  have k2:=(cv.sq.l cW).k (-(par 0*K))
  --> k2 : Cc fun x => -(par 0 * K) * (W x * v x ^ 2)
  have k3:=(Cc.sum univ j).k (-1/2)
  --> k3 : Cc fun x => -1 / 2 * ∑ i, J i x
  have k4:Cc fun y=>(∑k,fderiv ℝ u y (ev k)^2)/2+(mu-Ve e y)*u y^2:=((Cc.sum univ fun k=>(c.d d (ev k)).sq).r continuous_const).add (c.sq.l (continuous_const.sub (cVe h)))
  have M:=integral_mono ((k1.add k2).add k3).i k4.i fun y=>by
    --> y : Space
    --> ⊢ par 0 * K * (W y * ∑ i, (fderiv ℝ v y) (ev i) ^ 2 * (2 * par 0)⁻¹) + -(par 0 * K) * (W y * v y ^ 2) + -1 / 2 * ∑ i, J i y ≤ …
    have d2 (k):fderiv ℝ (u ·^2) y (ev k)=2*u y*fderiv ℝ u y (ev k):=fd_eq (d.pow 2) (((lined d y (ev k) 0).fun_pow 2).congr_deriv (by simp))
    have A:=mul_nonneg (EL_ok F h e1 y) (sq_nonneg (u y))
    --> A : 0 ≤ EL e y * u y ^ 2
    have B:=mul_le_mul_of_nonneg_right (le_min_iff.1 (sw_ok F h y)).1 (by positivity:0≤∑k,(fderiv ℝ u y (ev k)+AA e k y*u y)^2)
    --> B : sw e y * ∑ k, ((fderiv ℝ u y) (ev k) + AA e k y * u y) ^ 2 ≤ 1 * ∑ k, ((fderiv ℝ u y) (ev k) + AA e k y * u y) ^ 2
    have C (x):par 0*K*(W y*(x*(2*par 0)⁻¹))=K*W y*x/2:=by field_simp
    simp only [←sum_mul,C]
    --> ⊢ (K * W y * ∑ i, (fderiv ℝ v y) (ev i) ^ 2) / 2 + -(par 0 * K) * (W y * v y ^ 2) + -1 / 2 * ∑ i, J i y ≤ …
    simp only [ELe h,hK,D,J,d2,Fin.sum_univ_three] at A B ⊢
    --> A : 0 ≤ (mu + par 0 * (K * W y * E y ^ 2) - Ve e y + (((fderiv ℝ (AA e 0) y) (ev 0) - AA e 0 y ^ 2) / 2 + ((fderiv ℝ (AA e 1) y) (ev 1) - AA e 1 y ^ 2) / 2 + ((fderiv ℝ (AA e 2) y) (ev 2) - AA e 2 y ^ 2) / 2)) * u y ^ 2
    --> B : K * W y * E y ^ 2 * (((fderiv ℝ u y) (ev 0) + AA e 0 y * u y) ^ 2 + ((fderiv ℝ u y) (ev 1) + AA e 1 y * u y) ^ 2 + ((fderiv ℝ u y) (ev 2) + AA e 2 y * u y) ^ 2) ≤ 1 * (((fderiv ℝ u y) (ev 0) + AA e 0 y * u y) ^ 2 + ((fderiv ℝ u y) (ev 1) + AA e 1 y * u y) ^ 2 + ((fderiv ℝ u y) (ev 2) + AA e 2 y * u y) ^ 2)
    --> ⊢ (long)
    simp only [v];linarith only [A,B]
  --> M : ∫ (x : Space), par 0 * K * (W x * ∑ i, (fderiv ℝ v x) (ev i) ^ 2 * (2 * par 0)⁻¹) + -(par 0 * K) * (W x * v x ^ 2) + -1 / 2 * ∑ i, J i x ≤ ∫ (x : Space), (∑ k, (fderiv ℝ u x) (ev k) ^ 2) / 2 + (mu - Ve e x) * u x ^ 2
  rw [integral_add (k1.add k2).i k3.i,integral_add k1.i k2.i] at M
  --> M : ((∫ (a : Space), par 0 * K * (W a * ∑ i, (fderiv ℝ v a) (ev i) ^ 2 * (2 * par 0)⁻¹)) + ∫ (a : Space), -(par 0 * K) * (W a * v a ^ 2)) + ∫ (a : Space), -1 / 2 * ∑ i, J i a ≤ …
  simp only [integral_const_mul,z] at M
  --> M : ((par 0 * K * ∫ (a : Space), W a * …) + -(par 0 * K) * ∫ (a : Space), W a * v a ^ 2) + -1 / 2 * 0 ≤ …
  simp only [mul_assoc,integral_const_mul,mul_pow,q]
  --> ⊢ 0 ≤ … + par 0 * (K * (∫ (a : Space), W a * (E a * u a)) ^ 2)
  have:=mul_le_mul_of_nonneg_left P (mul_pos a0 K0).le
  --> this : par 0 * K * ((∫ (y : Space), W y * v y ^ 2) - (∫ (y : Space), W y * v y) ^ 2) ≤ par 0 * K * ∫ (y : Space), W y * ∑ k, (fderiv ℝ v y) (ev k) ^ 2 * (2 * par 0)⁻¹
  simp only [v] at this M
  --> this : par 0 * K * ((∫ (y : Space), W y * (E y * u y) ^ 2) - (∫ (y : Space), W y * (E y * u y)) ^ 2) ≤ par 0 * K * ∫ (y : Space), W y * ∑ x, (fderiv ℝ (fun y => E y * u y) y) (ev x) ^ 2 * (2 * par 0)⁻¹
  --> M : ((par 0 * K * ∫ (a : Space), W a * ∑ x, (fderiv ℝ (fun y => E y * u y) a) (ev x) ^ 2 * (2 * par 0)⁻¹) + -(par 0 * K) * ∫ (a : Space), W a * (E a * u a) ^ 2) + -1 / 2 * 0 ≤ …
  linarith only [this,M]
end

noncomputable section
abbrev X9 := Fin 9→Space
def TT (n:ℕ∞) : Submodule ℝ (X9→ℝ) where
  carrier := {f|ContDiff ℝ n f ∧ HasCompactSupport f}
  zero_mem' := ⟨contDiff_const,.zero⟩
  add_mem' a b := ⟨a.1.add b.1,a.2.add b.2⟩
  smul_mem' c f a := ⟨a.1.const_smul c,a.2.mul_left (f:=fun _=>c)⟩
def sx (i j:Fin 9) : X9 ≃L[ℝ] X9 where
  toFun x := x∘Equiv.swap i j
  invFun x := x∘Equiv.swap i j
  left_inv x := by funext k;/-> k : Fin 9  ⊢ (fun x => x ∘ ⇑(Equiv.swap i j)) ((fun x => x ∘ ⇑(Equiv.swap i j)) x) k = x k -/ simp
  right_inv x := by funext k;simp
  map_add' _ _ := rfl
  map_smul' _ _ := rfl
  continuous_toFun := continuous_pi fun _=>continuous_apply _
  continuous_invFun := continuous_pi fun _=>continuous_apply _
variable {n:ℕ∞}
def Sw (i j:Fin 9) : TT n →ₗ[ℝ] TT n where
  toFun f := ⟨fun x=>f.1 (sx i j x),f.2.1.comp (sx i j).contDiff,f.2.2.comp_homeomorph (sx i j).toHomeomorph⟩
  map_add' _ _ := rfl
  map_smul' _ _ := rfl
def VV (f:TT n) (x:ℕ→Space) (a0 a1 a2 a3 a4 a5 a6 a7 a8:ℕ) := f.1 ![x a0,x a1,x a2,x a3,x a4,x a5,x a6,x a7,x a8]
lemma Vext {f g:TT n} (h:∀x,VV f x 0 1 2 3 4 5 6 7 8=VV g x 0 1 2 3 4 5 6 7 8) : f=g := by
  ext x
  --> x : X9  ⊢ ↑f x = ↑g x
  have e:x=![x 0,x 1,x 2,x 3,x 4,x 5,x 6,x 7,x 8] := by funext k;/-> k : Fin 9  ⊢ x k = ![x 0, x 1, x 2, x 3, x 4, x 5, x 6, x 7, x 8] k -/ fin_cases k <;> rfl
  rw [e];/-> ⊢ ↑f ![x 0, x 1, x 2, x 3, x 4, x 5, x 6, x 7, x 8] = ↑g ![x 0, x 1, x 2, x 3, x 4, x 5, x 6, x 7, x 8] -/ exact h fun k=>x (Fin.ofNat 9 k)
def An (P:Fin 9→ℕ) (f:TT n) := ∀i j,i<j→P i=P j→Sw i j f= -f
lemma V_a  (f g:TT n) (x a0 a1 a2 a3 a4 a5 a6 a7 a8) : VV (f+g) x a0 a1 a2 a3 a4 a5 a6 a7 a8=VV f x a0 a1 a2 a3 a4 a5 a6 a7 a8+VV g x a0 a1 a2 a3 a4 a5 a6 a7 a8 := rfl
lemma V_s  (f g:TT n) (x a0 a1 a2 a3 a4 a5 a6 a7 a8) : VV (f-g) x a0 a1 a2 a3 a4 a5 a6 a7 a8=VV f x a0 a1 a2 a3 a4 a5 a6 a7 a8-VV g x a0 a1 a2 a3 a4 a5 a6 a7 a8 := rfl
lemma V_n  (f :TT n) (x a0 a1 a2 a3 a4 a5 a6 a7 a8) : VV (-f) x a0 a1 a2 a3 a4 a5 a6 a7 a8= -VV f x a0 a1 a2 a3 a4 a5 a6 a7 a8 := rfl
lemma V_m (c:ℝ) (f :TT n) (x a0 a1 a2 a3 a4 a5 a6 a7 a8) : VV (c•f) x a0 a1 a2 a3 a4 a5 a6 a7 a8=c*VV f x a0 a1 a2 a3 a4 a5 a6 a7 a8 := rfl
lemma V01 (f:TT n) (x a0 a1 a2 a3 a4 a5 a6 a7 a8) : VV (Sw 0 1 f) x a0 a1 a2 a3 a4 a5 a6 a7 a8=VV f x a1 a0 a2 a3 a4 a5 a6 a7 a8 := congrArg f.1 (by funext k;/-> k : Fin 9  ⊢ (sx 0 1) ![x a0, x a1, x a2, x a3, x a4, x a5, x a6, x a7, x a8] k = ![x a1, x a0, x a2, x a3, x a4, x a5, x a6, x a7, x a8] k -/ fin_cases k <;> rfl)

-- Left out here: 35 repetitive declarations (V02, V03, V04, …, V78).
def cW : Fin 9→ℕ := ![0, 0, 0, 0, 0, 1, 2, 2, 2]
def c5 : Fin 9→ℕ := ![0, 0, 0, 0, 0, 1, 1, 1, 1]
def c6 : Fin 9→ℕ := ![0, 0, 0, 0, 0, 0, 1, 1, 1]
def oY (f:TT n) : TT n := (1:ℝ)•f-Sw 0 5 f-Sw 1 5 f-Sw 2 5 f-Sw 3 5 f-Sw 4 5 f
def oJ (f:TT n) : TT n := (1:ℝ)•f-Sw 5 6 f-Sw 5 7 f-Sw 5 8 f
def oT (f:TT n) : TT n := (-4:ℝ)•f+Sw 5 6 f+Sw 5 7 f+Sw 5 8 f
def oE (f:TT n) : TT n := (0:ℝ)•f+Sw 5 6 f+Sw 5 7 f+Sw 5 8 f
def oK (f:TT n) : TT n := (0:ℝ)•f+Sw 0 6 f+Sw 0 7 f+Sw 0 8 f+Sw 1 6 f+Sw 1 7 f+Sw 1 8 f+Sw 2 6 f+Sw 2 7 f+Sw 2 8 f+Sw 3 6 f+Sw 3 7 f+Sw 3 8 f+Sw 4 6 f+Sw 4 7 f+Sw 4 8 f
def oL (f:TT n) : TT n := (-1:ℝ)•f+Sw 0 6 f+Sw 0 7 f+Sw 0 8 f+Sw 1 6 f+Sw 1 7 f+Sw 1 8 f+Sw 2 6 f+Sw 2 7 f+Sw 2 8 f+Sw 3 6 f+Sw 3 7 f+Sw 3 8 f+Sw 4 6 f+Sw 4 7 f+Sw 4 8 f+Sw 0 5 f+Sw 1 5 f+Sw 2 5 f+Sw 3 5 f+Sw 4 5 f
def oX (f:TT n) : TT n := (1:ℝ)•f+Sw 0 5 f+Sw 1 5 f+Sw 2 5 f+Sw 3 5 f+Sw 4 5 f+Sw 5 6 f+Sw 5 7 f+Sw 5 8 f
def r5 (j:Fin 9) (f:TT n) : TT n := Sw 0 j f+Sw 1 j f+Sw 2 j f+Sw 3 j f+Sw 4 j f
def r6 (j:Fin 9) (f:TT n) : TT n := Sw 0 j f+Sw 1 j f+Sw 2 j f+Sw 3 j f+Sw 4 j f+Sw 5 j f
macro "vexp" : tactic => `(tactic|simp only [oY,oJ,oT,oE,oK,oL,oX,r5,r6,V_a,V_s,V_n,V_m,V01,V02,V03,V04,V05,V06,V07,V08,V12,V13,V14,V15,V16,V17,V18,V23,V24,V25,V26,V27,V28,V34,V35,V36,V37,V38,V45,V46,V47,V48,V56,V57,V58,V67,V68,V78])
lemma srt0 {P} {f:TT n} (h:An P f) (p:P 0=P 1) (x a0 a1 a2 a3 a4 a5 a6 a7 a8) (_:a1<a0) : VV f x a0 a1 a2 a3 a4 a5 a6 a7 a8= -VV f x a1 a0 a2 a3 a4 a5 a6 a7 a8 := by
  rw [←V_n,←h 0 1 (by decide) p,V01]
lemma srt1 {P} {f:TT n} (h:An P f) (p:P 1=P 2) (x a0 a1 a2 a3 a4 a5 a6 a7 a8) (_:a2<a1) : VV f x a0 a1 a2 a3 a4 a5 a6 a7 a8= -VV f x a0 a2 a1 a3 a4 a5 a6 a7 a8 := by
  rw [←V_n,←h 1 2 (by decide) p,V12]
lemma srt2 {P} {f:TT n} (h:An P f) (p:P 2=P 3) (x a0 a1 a2 a3 a4 a5 a6 a7 a8) (_:a3<a2) : VV f x a0 a1 a2 a3 a4 a5 a6 a7 a8= -VV f x a0 a1 a3 a2 a4 a5 a6 a7 a8 := by
  rw [←V_n,←h 2 3 (by decide) p,V23]
lemma srt3 {P} {f:TT n} (h:An P f) (p:P 3=P 4) (x a0 a1 a2 a3 a4 a5 a6 a7 a8) (_:a4<a3) : VV f x a0 a1 a2 a3 a4 a5 a6 a7 a8= -VV f x a0 a1 a2 a4 a3 a5 a6 a7 a8 := by
  rw [←V_n,←h 3 4 (by decide) p,V34]
lemma srt4 {P} {f:TT n} (h:An P f) (p:P 4=P 5) (x a0 a1 a2 a3 a4 a5 a6 a7 a8) (_:a5<a4) : VV f x a0 a1 a2 a3 a4 a5 a6 a7 a8= -VV f x a0 a1 a2 a3 a5 a4 a6 a7 a8 := by
  rw [←V_n,←h 4 5 (by decide) p,V45]
lemma srt5 {P} {f:TT n} (h:An P f) (p:P 5=P 6) (x a0 a1 a2 a3 a4 a5 a6 a7 a8) (_:a6<a5) : VV f x a0 a1 a2 a3 a4 a5 a6 a7 a8= -VV f x a0 a1 a2 a3 a4 a6 a5 a7 a8 := by
  rw [←V_n,←h 5 6 (by decide) p,V56]
lemma srt6 {P} {f:TT n} (h:An P f) (p:P 6=P 7) (x a0 a1 a2 a3 a4 a5 a6 a7 a8) (_:a7<a6) : VV f x a0 a1 a2 a3 a4 a5 a6 a7 a8= -VV f x a0 a1 a2 a3 a4 a5 a7 a6 a8 := by
  rw [←V_n,←h 6 7 (by decide) p,V67]
lemma srt7 {P} {f:TT n} (h:An P f) (p:P 7=P 8) (x a0 a1 a2 a3 a4 a5 a6 a7 a8) (_:a8<a7) : VV f x a0 a1 a2 a3 a4 a5 a6 a7 a8= -VV f x a0 a1 a2 a3 a4 a5 a6 a8 a7 := by
  rw [←V_n,←h 7 8 (by decide) p,V78]
lemma Vc {f g:TT n} (h:f=g) (x a0 a1 a2 a3 a4 a5 a6 a7 a8) : VV f x a0 a1 a2 a3 a4 a5 a6 a7 a8=VV g x a0 a1 a2 a3 a4 a5 a6 a7 a8 := by rw [h]
lemma anY01 {f:TT n} (h:An cW f) : (Sw 0 1 (oY f))= -(oY f) := by
  refine Vext fun x=>?_
  --> x : ℕ → Space  ⊢ VV ((Sw 0 1) (oY f)) x 0 1 2 3 4 5 6 7 8 = VV (-oY f) x 0 1 2 3 4 5 6 7 8
  have s0:=srt0 h rfl x
  --> s0 : ∀ (a0 a1 a2 a3 a4 a5 a6 a7 a8 : ℕ), a1 < a0 → VV f x a0 a1 a2 a3 a4 a5 a6 a7 a8 = -VV f x a1 a0 a2 a3 a4 a5 a6 a7 a8
  have s1:=srt1 h rfl x
  --> s1 : ∀ (a0 a1 a2 a3 a4 a5 a6 a7 a8 : ℕ), a2 < a1 → VV f x a0 a1 a2 a3 a4 a5 a6 a7 a8 = -VV f x a0 a2 a1 a3 a4 a5 a6 a7 a8
  have s2:=srt2 h rfl x
  --> s2 : ∀ (a0 a1 a2 a3 a4 a5 a6 a7 a8 : ℕ), a3 < a2 → VV f x a0 a1 a2 a3 a4 a5 a6 a7 a8 = -VV f x a0 a1 a3 a2 a4 a5 a6 a7 a8
  have s3:=srt3 h rfl x
  --> s3 : ∀ (a0 a1 a2 a3 a4 a5 a6 a7 a8 : ℕ), a4 < a3 → VV f x a0 a1 a2 a3 a4 a5 a6 a7 a8 = -VV f x a0 a1 a2 a4 a3 a5 a6 a7 a8
  have s6:=srt6 h rfl x
  --> s6 : ∀ (a0 a1 a2 a3 a4 a5 a6 a7 a8 : ℕ), a7 < a6 → VV f x a0 a1 a2 a3 a4 a5 a6 a7 a8 = -VV f x a0 a1 a2 a3 a4 a5 a7 a6 a8
  have s7:=srt7 h rfl x
  --> s7 : ∀ (a0 a1 a2 a3 a4 a5 a6 a7 a8 : ℕ), a8 < a7 → VV f x a0 a1 a2 a3 a4 a5 a6 a7 a8 = -VV f x a0 a1 a2 a3 a4 a5 a6 a8 a7
  linear_combination (norm:=skip) (rfl:(0:ℝ)=0)
  --> ⊢ VV ((Sw 0 1) (oY f)) x 0 1 2 3 4 5 6 7 8 + 0 - (VV (-oY f) x 0 1 2 3 4 5 6 7 8 + 0) = 0
  vexp
  --> ⊢ 1 * VV f x 1 0 2 3 4 5 6 7 8 - VV f x 5 0 2 3 4 1 6 7 8 - VV f x 1 5 2 3 4 0 6 7 8 - VV f x 1 0 5 3 4 2 6 7 8 - VV f x 1 0 2 5 4 3 6 7 8 - VV f x 1 0 2 3 5 4 6 7 8 + 0 - (-(1 * VV f x 0 1 2 3 4 5 6 7 8 - VV f x 5 1 2 3 4 0 6 7 8 - VV f x 0 5 2 3 4 1 6 7 8 - VV f x 0 1 5 3 4 2 6 7 8 - VV f x 0 1 2 5 4 3 6 7 8 - VV f x 0 1 2 3 5 4 6 7 8) + 0) = 0
  simp only [s0,s1,s2,s3,s6,s7,Nat.reduceLT,neg_neg]
  --> ⊢ 1 * -VV f x 0 1 2 3 4 5 6 7 8 - VV f x 0 2 3 4 5 1 6 7 8 - -VV f x 1 2 3 4 5 0 6 7 8 - -VV f x 0 1 3 4 5 2 6 7 8 - VV f x 0 1 2 4 5 3 6 7 8 - -VV f x 0 1 2 3 5 4 6 7 8 + 0 - (-(1 * VV f x 0 1 2 3 4 5 6 7 8 - VV f x 1 2 3 4 5 0 6 7 8 - -VV f x 0 2 3 4 5 1 6 7 8 - VV f x 0 1 3 4 5 2 6 7 8 - -VV f x 0 1 2 4 5 3 6 7 8 - VV f x 0 1 2 3 5 4 6 7 8) + 0) = 0
  ring

-- Left out here: 17 repetitive declarations (anY02, anY03, anY04, …, anY78).
lemma anY {f:TT n} (h:An cW f) : An c6 (oY f) := by
  intro i j a b
  --> i j : Fin 9;  a : i < j;  b : c6 i = c6 j  ⊢ (Sw i j) (oY f) = -oY f
  have:(i,j)∈([(0, 1), (0, 2), (0, 3), (0, 4), (0, 5), (1, 2), (1, 3), (1, 4), (1, 5), (2, 3), (2, 4), (2, 5), (3, 4), (3, 5), (4, 5), (6, 7), (6, 8), (7, 8)]:List (Fin 9×Fin 9)) := by revert i j;/-> ⊢ ∀ (i j : Fin 9), i < j → c6 i = c6 j → … -/ decide
  simp only [List.mem_cons,Prod.mk.injEq,List.not_mem_nil,or_false] at this
  --> this : i = 0 ∧ j = 1 ∨ i = 0 ∧ j = 2 ∨ i = 0 ∧ j = 3 ∨ i = 0 ∧ j = 4 ∨ i = 0 ∧ j = 5 ∨ i = 1 ∧ j = 2 ∨ i = 1 ∧ j = 3 ∨ i = 1 ∧ j = 4 ∨ i = 1 ∧ j = 5 ∨ i = 2 ∧ j = 3 ∨ i = 2 ∧ j = 4 ∨ i = 2 ∧ j = 5 ∨ i = 3 ∧ j = 4 ∨ i = 3 ∧ j = 5 ∨ i = 4 ∧ j = 5 ∨ i = 6 ∧ j = 7 ∨ i = 6 ∧ j = 8 ∨ i = 7 ∧ j = 8
  rcases this with ⟨rfl,rfl⟩|⟨rfl,rfl⟩|⟨rfl,rfl⟩|⟨rfl,rfl⟩|⟨rfl,rfl⟩|⟨rfl,rfl⟩|⟨rfl,rfl⟩|⟨rfl,rfl⟩|⟨rfl,rfl⟩|⟨rfl,rfl⟩|⟨rfl,rfl⟩|⟨rfl,rfl⟩|⟨rfl,rfl⟩|⟨rfl,rfl⟩|⟨rfl,rfl⟩|⟨rfl,rfl⟩|⟨rfl,rfl⟩|⟨rfl,rfl⟩
  --> a : 0 < 1;  b : c6 0 = c6 1  ⊢ (Sw 0 1) (oY f) = -oY f
  exacts [anY01 h,anY02 h,anY03 h,anY04 h,anY05 h,anY12 h,anY13 h,anY14 h,anY15 h,anY23 h,anY24 h,anY25 h,anY34 h,anY35 h,anY45 h,anY67 h,anY68 h,anY78 h]
lemma anT01 {f:TT n} (h:An c6 f) : (Sw 0 1 (oT f))= -(oT f) := by
  refine Vext fun x=>?_
  --> x : ℕ → Space  ⊢ VV ((Sw 0 1) (oT f)) x 0 1 2 3 4 5 6 7 8 = VV (-oT f) x 0 1 2 3 4 5 6 7 8
  have s0:=srt0 h rfl x
  --> s0 : ∀ (a0 a1 a2 a3 a4 a5 a6 a7 a8 : ℕ), a1 < a0 → VV f x a0 a1 a2 a3 a4 a5 a6 a7 a8 = -VV f x a1 a0 a2 a3 a4 a5 a6 a7 a8
  have s1:=srt1 h rfl x
  --> s1 : ∀ (a0 a1 a2 a3 a4 a5 a6 a7 a8 : ℕ), a2 < a1 → VV f x a0 a1 a2 a3 a4 a5 a6 a7 a8 = -VV f x a0 a2 a1 a3 a4 a5 a6 a7 a8
  have s2:=srt2 h rfl x
  --> s2 : ∀ (a0 a1 a2 a3 a4 a5 a6 a7 a8 : ℕ), a3 < a2 → VV f x a0 a1 a2 a3 a4 a5 a6 a7 a8 = -VV f x a0 a1 a3 a2 a4 a5 a6 a7 a8
  have s3:=srt3 h rfl x
  --> s3 : ∀ (a0 a1 a2 a3 a4 a5 a6 a7 a8 : ℕ), a4 < a3 → VV f x a0 a1 a2 a3 a4 a5 a6 a7 a8 = -VV f x a0 a1 a2 a4 a3 a5 a6 a7 a8
  have s4:=srt4 h rfl x
  --> s4 : ∀ (a0 a1 a2 a3 a4 a5 a6 a7 a8 : ℕ), a5 < a4 → VV f x a0 a1 a2 a3 a4 a5 a6 a7 a8 = -VV f x a0 a1 a2 a3 a5 a4 a6 a7 a8
  have s6:=srt6 h rfl x
  --> s6 : ∀ (a0 a1 a2 a3 a4 a5 a6 a7 a8 : ℕ), a7 < a6 → VV f x a0 a1 a2 a3 a4 a5 a6 a7 a8 = -VV f x a0 a1 a2 a3 a4 a5 a7 a6 a8
  have s7:=srt7 h rfl x
  --> s7 : ∀ (a0 a1 a2 a3 a4 a5 a6 a7 a8 : ℕ), a8 < a7 → VV f x a0 a1 a2 a3 a4 a5 a6 a7 a8 = -VV f x a0 a1 a2 a3 a4 a5 a6 a8 a7
  linear_combination (norm:=skip) (rfl:(0:ℝ)=0)
  --> ⊢ VV ((Sw 0 1) (oT f)) x 0 1 2 3 4 5 6 7 8 + 0 - (VV (-oT f) x 0 1 2 3 4 5 6 7 8 + 0) = 0
  vexp
  --> ⊢ -4 * VV f x 1 0 2 3 4 5 6 7 8 + VV f x 1 0 2 3 4 6 5 7 8 + VV f x 1 0 2 3 4 7 6 5 8 + VV f x 1 0 2 3 4 8 6 7 5 + 0 - (-(-4 * VV f x 0 1 2 3 4 5 6 7 8 + VV f x 0 1 2 3 4 6 5 7 8 + VV f x 0 1 2 3 4 7 6 5 8 + VV f x 0 1 2 3 4 8 6 7 5) + 0) = 0
  simp only [s0,s1,s2,s3,s4,s6,s7,Nat.reduceLT,neg_neg]
  --> ⊢ -4 * -VV f x 0 1 2 3 4 5 6 7 8 + -VV f x 0 1 2 3 4 6 5 7 8 + VV f x 0 1 2 3 4 7 5 6 8 + -VV f x 0 1 2 3 4 8 5 6 7 + 0 - (-(… + -VV f x 0 1 2 3 4 7 5 6 8 + VV f x 0 1 2 3 4 8 5 6 7) + 0) = 0
  ring
lemma anT02 {f:TT n} (h:An c6 f) : (Sw 0 2 (oT f))= -(oT f) := …  -- left out, as it's much like another proof
lemma anT03 {f:TT n} (h:An c6 f) : (Sw 0 3 (oT f))= -(oT f) := …  -- left out, as it's much like another proof
lemma anT04 {f:TT n} (h:An c6 f) : (Sw 0 4 (oT f))= -(oT f) := …  -- left out, as it's much like another proof
lemma anT12 {f:TT n} (h:An c6 f) : (Sw 1 2 (oT f))= -(oT f) := …  -- left out, as it's much like another proof
lemma anT13 {f:TT n} (h:An c6 f) : (Sw 1 3 (oT f))= -(oT f) := …  -- left out, as it's much like another proof
lemma anT14 {f:TT n} (h:An c6 f) : (Sw 1 4 (oT f))= -(oT f) := …  -- left out, as it's much like another proof
lemma anT23 {f:TT n} (h:An c6 f) : (Sw 2 3 (oT f))= -(oT f) := …  -- left out, as it's much like another proof
lemma anT24 {f:TT n} (h:An c6 f) : (Sw 2 4 (oT f))= -(oT f) := …  -- left out, as it's much like another proof
lemma anT34 {f:TT n} (h:An c6 f) : (Sw 3 4 (oT f))= -(oT f) := …  -- left out, as it's much like another proof
lemma anT67 {f:TT n} (h:An c6 f) : (Sw 6 7 (oT f))= -(oT f) := …  -- left out, as it's much like another proof
lemma anT68 {f:TT n} (h:An c6 f) : (Sw 6 8 (oT f))= -(oT f) := …  -- left out, as it's much like another proof
lemma anT78 {f:TT n} (h:An c6 f) : (Sw 7 8 (oT f))= -(oT f) := …  -- left out, as it's much like another proof
lemma anT {f:TT n} (h:An c6 f) : An cW (oT f) := by
  intro i j a b
  --> i j : Fin 9;  a : i < j;  b : cW i = cW j  ⊢ (Sw i j) (oT f) = -oT f
  have:(i,j)∈([(0, 1), (0, 2), (0, 3), (0, 4), (1, 2), (1, 3), (1, 4), (2, 3), (2, 4), (3, 4), (6, 7), (6, 8), (7, 8)]:List (Fin 9×Fin 9)) := by revert i j;/-> ⊢ ∀ (i j : Fin 9), i < j → cW i = cW j → … -/ decide
  simp only [List.mem_cons,Prod.mk.injEq,List.not_mem_nil,or_false] at this
  --> this : i = 0 ∧ j = 1 ∨ i = 0 ∧ j = 2 ∨ i = 0 ∧ j = 3 ∨ i = 0 ∧ j = 4 ∨ i = 1 ∧ j = 2 ∨ i = 1 ∧ j = 3 ∨ i = 1 ∧ j = 4 ∨ i = 2 ∧ j = 3 ∨ i = 2 ∧ j = 4 ∨ i = 3 ∧ j = 4 ∨ i = 6 ∧ j = 7 ∨ i = 6 ∧ j = 8 ∨ i = 7 ∧ j = 8
  rcases this with ⟨rfl,rfl⟩|⟨rfl,rfl⟩|⟨rfl,rfl⟩|⟨rfl,rfl⟩|⟨rfl,rfl⟩|⟨rfl,rfl⟩|⟨rfl,rfl⟩|⟨rfl,rfl⟩|⟨rfl,rfl⟩|⟨rfl,rfl⟩|⟨rfl,rfl⟩|⟨rfl,rfl⟩|⟨rfl,rfl⟩
  --> a : 0 < 1;  b : cW 0 = cW 1  ⊢ (Sw 0 1) (oT f) = -oT f
  exacts [anT01 h,anT02 h,anT03 h,anT04 h,anT12 h,anT13 h,anT14 h,anT23 h,anT24 h,anT34 h,anT67 h,anT68 h,anT78 h]
lemma anJ01 {f:TT n} (h:An cW f) : (Sw 0 1 (oJ f))= -(oJ f) := by
  refine Vext fun x=>?_
  --> x : ℕ → Space  ⊢ VV ((Sw 0 1) (oJ f)) x 0 1 2 3 4 5 6 7 8 = VV (-oJ f) x 0 1 2 3 4 5 6 7 8
  have s0:=srt0 h rfl x
  --> s0 : ∀ (a0 a1 a2 a3 a4 a5 a6 a7 a8 : ℕ), a1 < a0 → VV f x a0 a1 a2 a3 a4 a5 a6 a7 a8 = -VV f x a1 a0 a2 a3 a4 a5 a6 a7 a8
  have s1:=srt1 h rfl x
  --> s1 : ∀ (a0 a1 a2 a3 a4 a5 a6 a7 a8 : ℕ), a2 < a1 → VV f x a0 a1 a2 a3 a4 a5 a6 a7 a8 = -VV f x a0 a2 a1 a3 a4 a5 a6 a7 a8
  have s2:=srt2 h rfl x
  --> s2 : ∀ (a0 a1 a2 a3 a4 a5 a6 a7 a8 : ℕ), a3 < a2 → VV f x a0 a1 a2 a3 a4 a5 a6 a7 a8 = -VV f x a0 a1 a3 a2 a4 a5 a6 a7 a8
  have s3:=srt3 h rfl x
  --> s3 : ∀ (a0 a1 a2 a3 a4 a5 a6 a7 a8 : ℕ), a4 < a3 → VV f x a0 a1 a2 a3 a4 a5 a6 a7 a8 = -VV f x a0 a1 a2 a4 a3 a5 a6 a7 a8
  have s6:=srt6 h rfl x
  --> s6 : ∀ (a0 a1 a2 a3 a4 a5 a6 a7 a8 : ℕ), a7 < a6 → VV f x a0 a1 a2 a3 a4 a5 a6 a7 a8 = -VV f x a0 a1 a2 a3 a4 a5 a7 a6 a8
  have s7:=srt7 h rfl x
  --> s7 : ∀ (a0 a1 a2 a3 a4 a5 a6 a7 a8 : ℕ), a8 < a7 → VV f x a0 a1 a2 a3 a4 a5 a6 a7 a8 = -VV f x a0 a1 a2 a3 a4 a5 a6 a8 a7
  linear_combination (norm:=skip) (rfl:(0:ℝ)=0)
  --> ⊢ VV ((Sw 0 1) (oJ f)) x 0 1 2 3 4 5 6 7 8 + 0 - (VV (-oJ f) x 0 1 2 3 4 5 6 7 8 + 0) = 0
  vexp
  --> ⊢ 1 * VV f x 1 0 2 3 4 5 6 7 8 - VV f x 1 0 2 3 4 6 5 7 8 - VV f x 1 0 2 3 4 7 6 5 8 - VV f x 1 0 2 3 4 8 6 7 5 + 0 - (-(1 * VV f x 0 1 2 3 4 5 6 7 8 - VV f x 0 1 2 3 4 6 5 7 8 - VV f x 0 1 2 3 4 7 6 5 8 - VV f x 0 1 2 3 4 8 6 7 5) + 0) = 0
  simp only [s0,s1,s2,s3,s6,s7,Nat.reduceLT,neg_neg]
  --> ⊢ 1 * -VV f x 0 1 2 3 4 5 6 7 8 - -VV f x 0 1 2 3 4 6 5 7 8 - VV f x 0 1 2 3 4 7 5 6 8 - -VV f x 0 1 2 3 4 8 5 6 7 + 0 - (-(… - -VV f x 0 1 2 3 4 7 5 6 8 - VV f x 0 1 2 3 4 8 5 6 7) + 0) = 0
  ring

-- Left out here: 15 repetitive declarations (anJ02, anJ03, anJ04, …, anJ78).
lemma anJ {f:TT n} (h:An cW f) : An c5 (oJ f) := by
  intro i j a b
  --> i j : Fin 9;  a : i < j;  b : c5 i = c5 j  ⊢ (Sw i j) (oJ f) = -oJ f
  have:(i,j)∈([(0, 1), (0, 2), (0, 3), (0, 4), (1, 2), (1, 3), (1, 4), (2, 3), (2, 4), (3, 4), (5, 6), (5, 7), (5, 8), (6, 7), (6, 8), (7, 8)]:List (Fin 9×Fin 9)) := by revert i j;/-> ⊢ ∀ (i j : Fin 9), i < j → c5 i = c5 j → … -/ decide
  simp only [List.mem_cons,Prod.mk.injEq,List.not_mem_nil,or_false] at this
  --> this : i = 0 ∧ j = 1 ∨ i = 0 ∧ j = 2 ∨ i = 0 ∧ j = 3 ∨ i = 0 ∧ j = 4 ∨ i = 1 ∧ j = 2 ∨ i = 1 ∧ j = 3 ∨ i = 1 ∧ j = 4 ∨ i = 2 ∧ j = 3 ∨ i = 2 ∧ j = 4 ∨ i = 3 ∧ j = 4 ∨ i = 5 ∧ j = 6 ∨ i = 5 ∧ j = 7 ∨ i = 5 ∧ j = 8 ∨ i = 6 ∧ j = 7 ∨ i = 6 ∧ j = 8 ∨ i = 7 ∧ j = 8
  rcases this with ⟨rfl,rfl⟩|⟨rfl,rfl⟩|⟨rfl,rfl⟩|⟨rfl,rfl⟩|⟨rfl,rfl⟩|⟨rfl,rfl⟩|⟨rfl,rfl⟩|⟨rfl,rfl⟩|⟨rfl,rfl⟩|⟨rfl,rfl⟩|⟨rfl,rfl⟩|⟨rfl,rfl⟩|⟨rfl,rfl⟩|⟨rfl,rfl⟩|⟨rfl,rfl⟩|⟨rfl,rfl⟩
  --> a : 0 < 1;  b : c5 0 = c5 1  ⊢ (Sw 0 1) (oJ f) = -oJ f
  exacts [anJ01 h,anJ02 h,anJ03 h,anJ04 h,anJ12 h,anJ13 h,anJ14 h,anJ23 h,anJ24 h,anJ34 h,anJ56 h,anJ57 h,anJ58 h,anJ67 h,anJ68 h,anJ78 h]

-- Left out here: 16 repetitive declarations (anL01, anL02, anL03, …, anL78).
lemma anL {f:TT n} (h:An c5 f) : An c5 (oL f) := by
  intro i j a b
  --> i j : Fin 9;  a : i < j;  b : c5 i = c5 j  ⊢ (Sw i j) (oL f) = -oL f
  have:(i,j)∈([(0, 1), (0, 2), (0, 3), (0, 4), (1, 2), (1, 3), (1, 4), (2, 3), (2, 4), (3, 4), (5, 6), (5, 7), (5, 8), (6, 7), (6, 8), (7, 8)]:List (Fin 9×Fin 9)) := by revert i j;decide
  simp only [List.mem_cons,Prod.mk.injEq,List.not_mem_nil,or_false] at this
  --> this : i = 0 ∧ j = 1 ∨ i = 0 ∧ j = 2 ∨ i = 0 ∧ j = 3 ∨ i = 0 ∧ j = 4 ∨ i = 1 ∧ j = 2 ∨ i = 1 ∧ j = 3 ∨ i = 1 ∧ j = 4 ∨ i = 2 ∧ j = 3 ∨ i = 2 ∧ j = 4 ∨ i = 3 ∧ j = 4 ∨ i = 5 ∧ j = 6 ∨ i = 5 ∧ j = 7 ∨ i = 5 ∧ j = 8 ∨ i = 6 ∧ j = 7 ∨ i = 6 ∧ j = 8 ∨ i = 7 ∧ j = 8
  rcases this with ⟨rfl,rfl⟩|⟨rfl,rfl⟩|⟨rfl,rfl⟩|⟨rfl,rfl⟩|⟨rfl,rfl⟩|⟨rfl,rfl⟩|⟨rfl,rfl⟩|⟨rfl,rfl⟩|⟨rfl,rfl⟩|⟨rfl,rfl⟩|⟨rfl,rfl⟩|⟨rfl,rfl⟩|⟨rfl,rfl⟩|⟨rfl,rfl⟩|⟨rfl,rfl⟩|⟨rfl,rfl⟩
  --> a : 0 < 1;  b : c5 0 = c5 1  ⊢ (Sw 0 1) (oL f) = -oL f
  exacts [anL01 h,anL02 h,anL03 h,anL04 h,anL12 h,anL13 h,anL14 h,anL23 h,anL24 h,anL34 h,anL56 h,anL57 h,anL58 h,anL67 h,anL68 h,anL78 h]
lemma puY {f:TT n} (h:An cW f) (p:r5 6 f=f) : (r6 6 (oY f))= (oY f) := by
  refine Vext fun x=>?_
  --> x : ℕ → Space  ⊢ VV (r6 6 (oY f)) x 0 1 2 3 4 5 6 7 8 = VV (oY f) x 0 1 2 3 4 5 6 7 8
  have s0:=srt0 h rfl x
  --> s0 : ∀ (a0 a1 a2 a3 a4 a5 a6 a7 a8 : ℕ), a1 < a0 → VV f x a0 a1 a2 a3 a4 a5 a6 a7 a8 = -VV f x a1 a0 a2 a3 a4 a5 a6 a7 a8
  have s1:=srt1 h rfl x
  --> s1 : ∀ (a0 a1 a2 a3 a4 a5 a6 a7 a8 : ℕ), a2 < a1 → VV f x a0 a1 a2 a3 a4 a5 a6 a7 a8 = -VV f x a0 a2 a1 a3 a4 a5 a6 a7 a8
  have s2:=srt2 h rfl x
  --> s2 : ∀ (a0 a1 a2 a3 a4 a5 a6 a7 a8 : ℕ), a3 < a2 → VV f x a0 a1 a2 a3 a4 a5 a6 a7 a8 = -VV f x a0 a1 a3 a2 a4 a5 a6 a7 a8
  have s3:=srt3 h rfl x
  --> s3 : ∀ (a0 a1 a2 a3 a4 a5 a6 a7 a8 : ℕ), a4 < a3 → VV f x a0 a1 a2 a3 a4 a5 a6 a7 a8 = -VV f x a0 a1 a2 a4 a3 a5 a6 a7 a8
  have s6:=srt6 h rfl x
  --> s6 : ∀ (a0 a1 a2 a3 a4 a5 a6 a7 a8 : ℕ), a7 < a6 → VV f x a0 a1 a2 a3 a4 a5 a6 a7 a8 = -VV f x a0 a1 a2 a3 a4 a5 a7 a6 a8
  have s7:=srt7 h rfl x
  --> s7 : ∀ (a0 a1 a2 a3 a4 a5 a6 a7 a8 : ℕ), a8 < a7 → VV f x a0 a1 a2 a3 a4 a5 a6 a7 a8 = -VV f x a0 a1 a2 a3 a4 a5 a6 a8 a7
  linear_combination (norm:=skip) (1:ℝ)*Vc p x 0 1 2 3 5 6 4 7 8+(1:ℝ)*Vc p x 0 1 2 3 6 4 5 7 8+(-1:ℝ)*Vc p x 0 1 2 3 6 5 4 7 8+(1:ℝ)*Vc p x 0 2 3 4 5 1 6 7 8+(-1:ℝ)*Vc p x 1 2 3 4 5 0 6 7 8+(-1:ℝ)*Vc p x 1 2 4 5 6 3 0 7 8+(1:ℝ)*Vc p x 1 3 4 5 6 2 0 7 8
  vexp
  simp only [s0,s1,s2,s3,s6,s7,Nat.reduceLT,neg_neg]
  ring
lemma puT {f:TT n} (h:An c6 f) (p:r6 6 f=f) : (r5 6 (oT f))= (oT f) := by
  refine Vext fun x=>?_
  --> x : ℕ → Space  ⊢ VV (r5 6 (oT f)) x 0 1 2 3 4 5 6 7 8 = VV (oT f) x 0 1 2 3 4 5 6 7 8
  have s0:=srt0 h rfl x
  --> s0 : ∀ (a0 a1 a2 a3 a4 a5 a6 a7 a8 : ℕ), a1 < a0 → VV f x a0 a1 a2 a3 a4 a5 a6 a7 a8 = -VV f x a1 a0 a2 a3 a4 a5 a6 a7 a8
  have s1:=srt1 h rfl x
  --> s1 : ∀ (a0 a1 a2 a3 a4 a5 a6 a7 a8 : ℕ), a2 < a1 → VV f x a0 a1 a2 a3 a4 a5 a6 a7 a8 = -VV f x a0 a2 a1 a3 a4 a5 a6 a7 a8
  have s2:=srt2 h rfl x
  --> s2 : ∀ (a0 a1 a2 a3 a4 a5 a6 a7 a8 : ℕ), a3 < a2 → VV f x a0 a1 a2 a3 a4 a5 a6 a7 a8 = -VV f x a0 a1 a3 a2 a4 a5 a6 a7 a8
  have s3:=srt3 h rfl x
  --> s3 : ∀ (a0 a1 a2 a3 a4 a5 a6 a7 a8 : ℕ), a4 < a3 → VV f x a0 a1 a2 a3 a4 a5 a6 a7 a8 = -VV f x a0 a1 a2 a4 a3 a5 a6 a7 a8
  have s4:=srt4 h rfl x
  --> s4 : ∀ (a0 a1 a2 a3 a4 a5 a6 a7 a8 : ℕ), a5 < a4 → VV f x a0 a1 a2 a3 a4 a5 a6 a7 a8 = -VV f x a0 a1 a2 a3 a5 a4 a6 a7 a8
  have s6:=srt6 h rfl x
  --> s6 : ∀ (a0 a1 a2 a3 a4 a5 a6 a7 a8 : ℕ), a7 < a6 → VV f x a0 a1 a2 a3 a4 a5 a6 a7 a8 = -VV f x a0 a1 a2 a3 a4 a5 a7 a6 a8
  have s7:=srt7 h rfl x
  --> s7 : ∀ (a0 a1 a2 a3 a4 a5 a6 a7 a8 : ℕ), a8 < a7 → VV f x a0 a1 a2 a3 a4 a5 a6 a7 a8 = -VV f x a0 a1 a2 a3 a4 a5 a6 a8 a7
  linear_combination (norm:=skip) (-1:ℝ)*Vc p x 0 1 2 3 4 8 6 5 7+(-1:ℝ)*Vc p x 0 1 2 3 6 7 4 5 8+(4:ℝ)*Vc p x 0 2 3 4 5 6 1 7 8
  --> ⊢ … + (-1 * VV f x 0 1 2 3 4 8 6 5 7 + -1 * VV f x 0 1 2 3 6 7 4 5 8 + 4 * VV f x 0 2 3 4 5 6 1 7 8) - (VV (oT f) x 0 1 2 3 4 5 6 7 8 + (-1 * VV (r6 6 f) x 0 1 2 3 4 8 6 5 7 + -1 * VV (r6 6 f) x 0 1 2 3 6 7 4 5 8 + 4 * VV (r6 6 f) x 0 2 3 4 5 6 1 7 8)) = 0
  vexp
  simp only [s0,s1,s2,s3,s4,s6,s7,Nat.reduceLT,neg_neg]
  ring
lemma puL {f:TT n} (h:An cW f) (p:r5 6 f=f) : (r5 6 (oL (oJ f)))= (oL (oJ f)) := by
  refine Vext fun x=>?_
  --> x : ℕ → Space  ⊢ VV (r5 6 (oL (oJ f))) x 0 1 2 3 4 5 6 7 8 = VV (oL (oJ f)) x 0 1 2 3 4 5 6 7 8
  have s0:=srt0 h rfl x
  --> s0 : ∀ (a0 a1 a2 a3 a4 a5 a6 a7 a8 : ℕ), a1 < a0 → VV f x a0 a1 a2 a3 a4 a5 a6 a7 a8 = -VV f x a1 a0 a2 a3 a4 a5 a6 a7 a8
  have s1:=srt1 h rfl x
  --> s1 : ∀ (a0 a1 a2 a3 a4 a5 a6 a7 a8 : ℕ), a2 < a1 → VV f x a0 a1 a2 a3 a4 a5 a6 a7 a8 = -VV f x a0 a2 a1 a3 a4 a5 a6 a7 a8
  have s2:=srt2 h rfl x
  --> s2 : ∀ (a0 a1 a2 a3 a4 a5 a6 a7 a8 : ℕ), a3 < a2 → VV f x a0 a1 a2 a3 a4 a5 a6 a7 a8 = -VV f x a0 a1 a3 a2 a4 a5 a6 a7 a8
  have s3:=srt3 h rfl x
  --> s3 : ∀ (a0 a1 a2 a3 a4 a5 a6 a7 a8 : ℕ), a4 < a3 → VV f x a0 a1 a2 a3 a4 a5 a6 a7 a8 = -VV f x a0 a1 a2 a4 a3 a5 a6 a7 a8
  have s6:=srt6 h rfl x
  --> s6 : ∀ (a0 a1 a2 a3 a4 a5 a6 a7 a8 : ℕ), a7 < a6 → VV f x a0 a1 a2 a3 a4 a5 a6 a7 a8 = -VV f x a0 a1 a2 a3 a4 a5 a7 a6 a8
  have s7:=srt7 h rfl x
  --> s7 : ∀ (a0 a1 a2 a3 a4 a5 a6 a7 a8 : ℕ), a8 < a7 → VV f x a0 a1 a2 a3 a4 a5 a6 a7 a8 = -VV f x a0 a1 a2 a3 a4 a5 a6 a8 a7
  linear_combination (norm:=skip) (1:ℝ)*Vc p x 0 1 2 3 4 5 8 7 6+(-1:ℝ)*Vc p x 0 1 2 3 4 8 7 6 5+(-1:ℝ)*Vc p x 0 1 2 3 5 8 4 6 7+(-2:ℝ)*Vc p x 0 1 2 3 6 4 5 7 8+(4:ℝ)*Vc p x 0 1 2 3 6 5 4 7 8+(-1:ℝ)*Vc p x 0 1 2 3 6 5 7 4 8+(-1:ℝ)*Vc p x 0 1 2 3 6 5 8 7 4+(1:ℝ)*Vc p x 0 1 2 3 6 7 5 4 8+(1:ℝ)*Vc p x 0 1 2 3 8 7 4 5 6+(4:ℝ)*Vc p x 0 1 2 4 6 7 3 5 8+(-1:ℝ)*Vc p x 0 1 2 4 7 5 6 3 8+(-2:ℝ)*Vc p x 0 1 2 5 6 3 4 7 8+(-2:ℝ)*Vc p x 0 1 2 6 7 3 4 5 8+(-2:ℝ)*Vc p x 0 1 3 4 6 2 5 7 8+(1:ℝ)*Vc p x 0 1 3 4 6 7 5 2 8+(-2:ℝ)*Vc p x 0 1 3 4 7 2 6 5 8+(1:ℝ)*Vc p x 0 1 3 4 7 5 6 2 8+(-2:ℝ)*Vc p x 0 1 3 4 8 6 2 5 7+(-1:ℝ)*Vc p x 0 1 3 5 6 8 2 4 7+(-2:ℝ)*Vc p x 0 1 3 6 7 4 2 5 8+(2:ℝ)*Vc p x 0 1 3 6 8 4 2 5 7+(-1:ℝ)*Vc p x 0 1 3 6 8 7 4 2 5+(-1:ℝ)*Vc p x 0 1 4 5 6 7 2 3 8+(1:ℝ)*Vc p x 0 1 4 6 7 8 2 3 5+(-2:ℝ)*Vc p x 0 1 4 6 8 3 2 5 7+(1:ℝ)*Vc p x 0 1 4 6 8 5 2 3 7+(-1:ℝ)*Vc p x 0 1 4 6 8 5 3 2 7+(2:ℝ)*Vc p x 0 2 3 4 5 6 1 7 8+(2:ℝ)*Vc p x 0 2 3 4 6 1 5 7 8+(-2:ℝ)*Vc p x 0 2 3 4 6 1 8 7 5+(-1:ℝ)*Vc p x 0 2 3 4 6 7 5 1 8+(1:ℝ)*Vc p x 0 2 3 4 7 5 1 6 8+(-2:ℝ)*Vc p x 0 2 3 4 7 6 1 5 8+(-1:ℝ)*Vc p x 0 2 3 6 8 5 4 1 7+(-1:ℝ)*Vc p x 0 2 3 6 8 7 1 4 5+(-1:ℝ)*Vc p x 0 2 4 5 6 8 1 3 7+(2:ℝ)*Vc p x 0 2 4 6 7 1 3 5 8+(-1:ℝ)*Vc p x 0 2 4 6 7 5 3 1 8+(1:ℝ)*Vc p x 0 2 4 6 7 8 3 1 5+(-1:ℝ)*Vc p x 0 2 4 6 8 7 3 1 5+(-2:ℝ)*Vc p x 0 3 4 6 8 2 1 5 7+(2:ℝ)*Vc p x 1 2 3 4 5 0 6 7 8+(1:ℝ)*Vc p x 1 2 3 4 5 7 0 6 8+(2:ℝ)*Vc p x 1 2 3 4 6 0 7 5 8+(2:ℝ)*Vc p x 1 2 3 4 6 0 8 7 5+(4:ℝ)*Vc p x 1 2 3 4 6 8 0 5 7+(-1:ℝ)*Vc p x 1 2 3 4 8 5 6 0 7+(-1:ℝ)*Vc p x 1 2 3 5 6 7 4 0 8+(-1:ℝ)*Vc p x 1 2 3 6 7 8 0 4 5+(1:ℝ)*Vc p x 1 2 3 6 7 8 4 0 5+(-1:ℝ)*Vc p x 1 2 4 6 8 7 0 3 5+(-1:ℝ)*Vc p x 1 3 4 5 6 8 0 2 7+(-1:ℝ)*Vc p x 1 3 4 6 7 5 2 0 8+(-1:ℝ)*Vc p x 1 3 4 6 7 8 0 2 5+(-1:ℝ)*Vc p x 1 3 4 6 8 7 2 0 5+(1:ℝ)*Vc p x 2 3 4 5 6 8 0 1 7+(-1:ℝ)*Vc p x 2 3 4 5 6 8 1 0 7
  vexp
  simp only [s0,s1,s2,s3,s6,s7,Nat.reduceLT,neg_neg]
  ring
lemma pu55 {f:TT n} (h:An c5 f) (p:r5 6 f=f) : (r5 5 f)= f := …  -- left out, as it's much like another proof
lemma pu57 {f:TT n} (h:An c5 f) (p:r5 6 f=f) : (r5 7 f)= f := by
  refine Vext fun x=>?_
  --> x : ℕ → Space  ⊢ VV (r5 7 f) x 0 1 2 3 4 5 6 7 8 = VV f x 0 1 2 3 4 5 6 7 8
  have s0:=srt0 h rfl x
  --> s0 : ∀ (a0 a1 a2 a3 a4 a5 a6 a7 a8 : ℕ), a1 < a0 → VV f x a0 a1 a2 a3 a4 a5 a6 a7 a8 = -VV f x a1 a0 a2 a3 a4 a5 a6 a7 a8
  have s1:=srt1 h rfl x
  --> s1 : ∀ (a0 a1 a2 a3 a4 a5 a6 a7 a8 : ℕ), a2 < a1 → VV f x a0 a1 a2 a3 a4 a5 a6 a7 a8 = -VV f x a0 a2 a1 a3 a4 a5 a6 a7 a8
  have s2:=srt2 h rfl x
  --> s2 : ∀ (a0 a1 a2 a3 a4 a5 a6 a7 a8 : ℕ), a3 < a2 → VV f x a0 a1 a2 a3 a4 a5 a6 a7 a8 = -VV f x a0 a1 a3 a2 a4 a5 a6 a7 a8
  have s3:=srt3 h rfl x
  --> s3 : ∀ (a0 a1 a2 a3 a4 a5 a6 a7 a8 : ℕ), a4 < a3 → VV f x a0 a1 a2 a3 a4 a5 a6 a7 a8 = -VV f x a0 a1 a2 a4 a3 a5 a6 a7 a8
  have s5:=srt5 h rfl x
  --> s5 : ∀ (a0 a1 a2 a3 a4 a5 a6 a7 a8 : ℕ), a6 < a5 → VV f x a0 a1 a2 a3 a4 a5 a6 a7 a8 = -VV f x a0 a1 a2 a3 a4 a6 a5 a7 a8
  have s6:=srt6 h rfl x
  --> s6 : ∀ (a0 a1 a2 a3 a4 a5 a6 a7 a8 : ℕ), a7 < a6 → VV f x a0 a1 a2 a3 a4 a5 a6 a7 a8 = -VV f x a0 a1 a2 a3 a4 a5 a7 a6 a8
  have s7:=srt7 h rfl x
  --> s7 : ∀ (a0 a1 a2 a3 a4 a5 a6 a7 a8 : ℕ), a8 < a7 → VV f x a0 a1 a2 a3 a4 a5 a6 a7 a8 = -VV f x a0 a1 a2 a3 a4 a5 a6 a8 a7
  linear_combination (norm:=skip) (1:ℝ)*Vc p x 1 2 3 4 7 5 0 6 8
  --> ⊢ VV (r5 7 f) x 0 1 2 3 4 5 6 7 8 + 1 * VV f x 1 2 3 4 7 5 0 6 8 - (VV f x 0 1 2 3 4 5 6 7 8 + 1 * VV (r5 6 f) x 1 2 3 4 7 5 0 6 8) = 0
  vexp
  --> ⊢ VV f x 7 1 2 3 4 5 6 0 8 + VV f x 0 7 2 3 4 5 6 1 8 + VV f x 0 1 7 3 4 5 6 2 8 + VV f x 0 1 2 7 4 5 6 3 8 + VV f x 0 1 2 3 7 5 6 4 8 + 1 * VV f x 1 2 3 4 7 5 0 6 8 - (VV f x 0 1 2 3 4 5 6 7 8 + 1 * (VV f x 0 2 3 4 7 5 1 6 8 + VV f x 1 0 3 4 7 5 2 6 8 + VV f x 1 2 0 4 7 5 3 6 8 + VV f x 1 2 3 0 7 5 4 6 8 + VV f x 1 2 3 4 0 5 7 6 8)) = 0
  simp only [s0,s1,s2,s3,s5,s6,s7,Nat.reduceLT,neg_neg]
  --> ⊢ VV f x 1 2 3 4 7 0 5 6 8 + -VV f x 0 2 3 4 7 1 5 6 8 + VV f x 0 1 3 4 7 2 5 6 8 + -VV f x 0 1 2 4 7 3 5 6 8 + VV f x 0 1 2 3 7 4 5 6 8 + 1 * -VV f x 1 2 3 4 7 0 5 6 8 - (VV f x 0 1 2 3 4 5 6 7 8 + 1 * (-VV f x 0 2 3 4 7 1 5 6 8 + VV f x 0 1 3 4 7 2 5 6 8 + -VV f x 0 1 2 4 7 3 5 6 8 + VV f x 0 1 2 3 7 4 5 6 8 + -VV f x 0 1 2 3 4 5 6 7 8)) = 0
  ring
lemma pu58 {f:TT n} (h:An c5 f) (p:r5 6 f=f) : (r5 8 f)= f := …  -- left out, as it's much like another proof
lemma pu67 {f:TT n} (h:An c6 f) (p:r6 6 f=f) : (r6 7 f)= f := …  -- left out, as it's much like another proof
lemma pu68 {f:TT n} (h:An c6 f) (p:r6 6 f=f) : (r6 8 f)= f := …  -- left out, as it's much like another proof
lemma eY {f:TT n} (h:An c6 f) : (oY f)= (6:ℝ)•f := by
  refine Vext fun x=>?_
  --> x : ℕ → Space  ⊢ VV (oY f) x 0 1 2 3 4 5 6 7 8 = VV (6 • f) x 0 1 2 3 4 5 6 7 8
  have s0:=srt0 h rfl x
  --> s0 : ∀ (a0 a1 a2 a3 a4 a5 a6 a7 a8 : ℕ), a1 < a0 → VV f x a0 a1 a2 a3 a4 a5 a6 a7 a8 = -VV f x a1 a0 a2 a3 a4 a5 a6 a7 a8
  have s1:=srt1 h rfl x
  --> s1 : ∀ (a0 a1 a2 a3 a4 a5 a6 a7 a8 : ℕ), a2 < a1 → VV f x a0 a1 a2 a3 a4 a5 a6 a7 a8 = -VV f x a0 a2 a1 a3 a4 a5 a6 a7 a8
  have s2:=srt2 h rfl x
  --> s2 : ∀ (a0 a1 a2 a3 a4 a5 a6 a7 a8 : ℕ), a3 < a2 → VV f x a0 a1 a2 a3 a4 a5 a6 a7 a8 = -VV f x a0 a1 a3 a2 a4 a5 a6 a7 a8
  have s3:=srt3 h rfl x
  --> s3 : ∀ (a0 a1 a2 a3 a4 a5 a6 a7 a8 : ℕ), a4 < a3 → VV f x a0 a1 a2 a3 a4 a5 a6 a7 a8 = -VV f x a0 a1 a2 a4 a3 a5 a6 a7 a8
  have s4:=srt4 h rfl x
  --> s4 : ∀ (a0 a1 a2 a3 a4 a5 a6 a7 a8 : ℕ), a5 < a4 → VV f x a0 a1 a2 a3 a4 a5 a6 a7 a8 = -VV f x a0 a1 a2 a3 a5 a4 a6 a7 a8
  have s6:=srt6 h rfl x
  --> s6 : ∀ (a0 a1 a2 a3 a4 a5 a6 a7 a8 : ℕ), a7 < a6 → VV f x a0 a1 a2 a3 a4 a5 a6 a7 a8 = -VV f x a0 a1 a2 a3 a4 a5 a7 a6 a8
  have s7:=srt7 h rfl x
  --> s7 : ∀ (a0 a1 a2 a3 a4 a5 a6 a7 a8 : ℕ), a8 < a7 → VV f x a0 a1 a2 a3 a4 a5 a6 a7 a8 = -VV f x a0 a1 a2 a3 a4 a5 a6 a8 a7
  linear_combination (norm:=skip) (rfl:(0:ℝ)=0)
  --> ⊢ VV (oY f) x 0 1 2 3 4 5 6 7 8 + 0 - (VV (6 • f) x 0 1 2 3 4 5 6 7 8 + 0) = 0
  vexp
  --> ⊢ 1 * VV f x 0 1 2 3 4 5 6 7 8 - VV f x 5 1 2 3 4 0 6 7 8 - VV f x 0 5 2 3 4 1 6 7 8 - VV f x 0 1 5 3 4 2 6 7 8 - VV f x 0 1 2 5 4 3 6 7 8 - VV f x 0 1 2 3 5 4 6 7 8 + 0 - (6 * VV f x 0 1 2 3 4 5 6 7 8 + 0) = 0
  simp only [s0,s1,s2,s3,s4,s6,s7,Nat.reduceLT,neg_neg]
  --> ⊢ 1 * VV f x 0 1 2 3 4 5 6 7 8 - -VV f x 0 1 2 3 4 5 6 7 8 - -VV f x 0 1 2 3 4 5 6 7 8 - -VV f x 0 1 2 3 4 5 6 7 8 - -VV f x 0 1 2 3 4 5 6 7 8 - -VV f x 0 1 2 3 4 5 6 7 8 + 0 - (6 * VV f x 0 1 2 3 4 5 6 7 8 + 0) = 0
  ring
lemma eJ {f:TT n} (h:An c5 f) : (oJ f)= (4:ℝ)•f := …  -- left out, as it's much like another proof
lemma eL {f:TT n} (h:An c5 f) (p:r5 6 f=f) : (oL f)= (3:ℝ)•f := …  -- left out, as it's much like another proof
lemma eK {f:TT n} (h:An cW f) (p:r5 6 f=f) : (oK f)= (3:ℝ)•f := by
  refine Vext fun x=>?_
  --> x : ℕ → Space  ⊢ VV (oK f) x 0 1 2 3 4 5 6 7 8 = VV (3 • f) x 0 1 2 3 4 5 6 7 8
  have s0:=srt0 h rfl x
  --> s0 : ∀ (a0 a1 a2 a3 a4 a5 a6 a7 a8 : ℕ), a1 < a0 → VV f x a0 a1 a2 a3 a4 a5 a6 a7 a8 = -VV f x a1 a0 a2 a3 a4 a5 a6 a7 a8
  have s1:=srt1 h rfl x
  --> s1 : ∀ (a0 a1 a2 a3 a4 a5 a6 a7 a8 : ℕ), a2 < a1 → VV f x a0 a1 a2 a3 a4 a5 a6 a7 a8 = -VV f x a0 a2 a1 a3 a4 a5 a6 a7 a8
  have s2:=srt2 h rfl x
  --> s2 : ∀ (a0 a1 a2 a3 a4 a5 a6 a7 a8 : ℕ), a3 < a2 → VV f x a0 a1 a2 a3 a4 a5 a6 a7 a8 = -VV f x a0 a1 a3 a2 a4 a5 a6 a7 a8
  have s3:=srt3 h rfl x
  --> s3 : ∀ (a0 a1 a2 a3 a4 a5 a6 a7 a8 : ℕ), a4 < a3 → VV f x a0 a1 a2 a3 a4 a5 a6 a7 a8 = -VV f x a0 a1 a2 a4 a3 a5 a6 a7 a8
  have s6:=srt6 h rfl x
  --> s6 : ∀ (a0 a1 a2 a3 a4 a5 a6 a7 a8 : ℕ), a7 < a6 → VV f x a0 a1 a2 a3 a4 a5 a6 a7 a8 = -VV f x a0 a1 a2 a3 a4 a5 a7 a6 a8
  have s7:=srt7 h rfl x
  --> s7 : ∀ (a0 a1 a2 a3 a4 a5 a6 a7 a8 : ℕ), a8 < a7 → VV f x a0 a1 a2 a3 a4 a5 a6 a7 a8 = -VV f x a0 a1 a2 a3 a4 a5 a6 a8 a7
  linear_combination (norm:=skip) (-1:ℝ)*Vc p x 0 1 2 3 4 5 7 6 8+(-1:ℝ)*Vc p x 0 1 2 3 6 5 4 7 8+(1:ℝ)*Vc p x 0 2 3 4 8 5 1 6 7
  --> ⊢ VV (oK f) x 0 1 2 3 4 5 6 7 8 + (-1 * VV f x 0 1 2 3 4 5 7 6 8 + -1 * VV f x 0 1 2 3 6 5 4 7 8 + 1 * VV f x 0 2 3 4 8 5 1 6 7) - (VV (3 • f) x 0 1 2 3 4 5 6 7 8 + (-1 * VV (r5 6 f) x 0 1 2 3 4 5 7 6 8 + -1 * VV (r5 6 f) x 0 1 2 3 6 5 4 7 8 + 1 * VV (r5 6 f) x 0 2 3 4 8 5 1 6 7)) = 0
  vexp
  simp only [s0,s1,s2,s3,s6,s7,Nat.reduceLT,neg_neg]
  ring
lemma eKE {f:TT n} (h:An c6 f) (p:r6 6 f=f) : (oK (oE f))= -(oE f) := by
  refine Vext fun x=>?_
  --> x : ℕ → Space  ⊢ VV (oK (oE f)) x 0 1 2 3 4 5 6 7 8 = VV (-oE f) x 0 1 2 3 4 5 6 7 8
  have s0:=srt0 h rfl x
  --> s0 : ∀ (a0 a1 a2 a3 a4 a5 a6 a7 a8 : ℕ), a1 < a0 → VV f x a0 a1 a2 a3 a4 a5 a6 a7 a8 = -VV f x a1 a0 a2 a3 a4 a5 a6 a7 a8
  have s1:=srt1 h rfl x
  --> s1 : ∀ (a0 a1 a2 a3 a4 a5 a6 a7 a8 : ℕ), a2 < a1 → VV f x a0 a1 a2 a3 a4 a5 a6 a7 a8 = -VV f x a0 a2 a1 a3 a4 a5 a6 a7 a8
  have s2:=srt2 h rfl x
  --> s2 : ∀ (a0 a1 a2 a3 a4 a5 a6 a7 a8 : ℕ), a3 < a2 → VV f x a0 a1 a2 a3 a4 a5 a6 a7 a8 = -VV f x a0 a1 a3 a2 a4 a5 a6 a7 a8
  have s3:=srt3 h rfl x
  --> s3 : ∀ (a0 a1 a2 a3 a4 a5 a6 a7 a8 : ℕ), a4 < a3 → VV f x a0 a1 a2 a3 a4 a5 a6 a7 a8 = -VV f x a0 a1 a2 a4 a3 a5 a6 a7 a8
  have s4:=srt4 h rfl x
  --> s4 : ∀ (a0 a1 a2 a3 a4 a5 a6 a7 a8 : ℕ), a5 < a4 → VV f x a0 a1 a2 a3 a4 a5 a6 a7 a8 = -VV f x a0 a1 a2 a3 a5 a4 a6 a7 a8
  have s6:=srt6 h rfl x
  --> s6 : ∀ (a0 a1 a2 a3 a4 a5 a6 a7 a8 : ℕ), a7 < a6 → VV f x a0 a1 a2 a3 a4 a5 a6 a7 a8 = -VV f x a0 a1 a2 a3 a4 a5 a7 a6 a8
  have s7:=srt7 h rfl x
  --> s7 : ∀ (a0 a1 a2 a3 a4 a5 a6 a7 a8 : ℕ), a8 < a7 → VV f x a0 a1 a2 a3 a4 a5 a6 a7 a8 = -VV f x a0 a1 a2 a3 a4 a5 a6 a8 a7
  linear_combination (norm:=skip) (-2:ℝ)*Vc p x 0 1 2 3 4 6 7 5 8+(-2:ℝ)*Vc p x 0 1 3 4 7 8 2 5 6+(2:ℝ)*Vc p x 1 2 3 4 6 8 0 5 7
  --> ⊢ VV (oK (oE f)) x 0 1 2 3 4 5 6 7 8 + (-2 * VV f x 0 1 2 3 4 6 7 5 8 + -2 * VV f x 0 1 3 4 7 8 2 5 6 + 2 * VV f x 1 2 3 4 6 8 0 5 7) - (VV (-oE f) x 0 1 2 3 4 5 6 7 8 + (-2 * VV (r6 6 f) x 0 1 2 3 4 6 7 5 8 + -2 * VV (r6 6 f) x 0 1 3 4 7 8 2 5 6 + 2 * VV (r6 6 f) x 1 2 3 4 6 8 0 5 7)) = 0
  vexp
  simp only [s0,s1,s2,s3,s4,s6,s7,Nat.reduceLT,neg_neg]
  ring
lemma eX {f:TT n} (h:An c6 f) : (oX f)= (oT f) := …  -- left out, as it's much like another proof
lemma eXT {f:TT n} (h:An c6 f) (p:r6 6 f=f) : (oX (oT f))= (-4:ℝ)•(oT f) := …  -- left out, as it's much like another proof
lemma eYT {f:TT n} (h:An c6 f) (p:r6 6 f=f) : (oY (oT f))= (-21:ℝ)•f := by
  refine Vext fun x=>?_
  --> x : ℕ → Space  ⊢ VV (oY (oT f)) x 0 1 2 3 4 5 6 7 8 = VV (-21 • f) x 0 1 2 3 4 5 6 7 8
  have s0:=srt0 h rfl x
  --> s0 : ∀ (a0 a1 a2 a3 a4 a5 a6 a7 a8 : ℕ), a1 < a0 → VV f x a0 a1 a2 a3 a4 a5 a6 a7 a8 = -VV f x a1 a0 a2 a3 a4 a5 a6 a7 a8
  have s1:=srt1 h rfl x
  --> s1 : ∀ (a0 a1 a2 a3 a4 a5 a6 a7 a8 : ℕ), a2 < a1 → VV f x a0 a1 a2 a3 a4 a5 a6 a7 a8 = -VV f x a0 a2 a1 a3 a4 a5 a6 a7 a8
  have s2:=srt2 h rfl x
  --> s2 : ∀ (a0 a1 a2 a3 a4 a5 a6 a7 a8 : ℕ), a3 < a2 → VV f x a0 a1 a2 a3 a4 a5 a6 a7 a8 = -VV f x a0 a1 a3 a2 a4 a5 a6 a7 a8
  have s3:=srt3 h rfl x
  --> s3 : ∀ (a0 a1 a2 a3 a4 a5 a6 a7 a8 : ℕ), a4 < a3 → VV f x a0 a1 a2 a3 a4 a5 a6 a7 a8 = -VV f x a0 a1 a2 a4 a3 a5 a6 a7 a8
  have s4:=srt4 h rfl x
  --> s4 : ∀ (a0 a1 a2 a3 a4 a5 a6 a7 a8 : ℕ), a5 < a4 → VV f x a0 a1 a2 a3 a4 a5 a6 a7 a8 = -VV f x a0 a1 a2 a3 a5 a4 a6 a7 a8
  have s6:=srt6 h rfl x
  --> s6 : ∀ (a0 a1 a2 a3 a4 a5 a6 a7 a8 : ℕ), a7 < a6 → VV f x a0 a1 a2 a3 a4 a5 a6 a7 a8 = -VV f x a0 a1 a2 a3 a4 a5 a7 a6 a8
  have s7:=srt7 h rfl x
  --> s7 : ∀ (a0 a1 a2 a3 a4 a5 a6 a7 a8 : ℕ), a8 < a7 → VV f x a0 a1 a2 a3 a4 a5 a6 a7 a8 = -VV f x a0 a1 a2 a3 a4 a5 a6 a8 a7
  linear_combination (norm:=skip) (-1:ℝ)*Vc p x 0 1 2 3 4 8 5 6 7+(-1:ℝ)*Vc p x 0 2 3 4 5 6 1 7 8+(-1:ℝ)*Vc p x 1 2 3 4 5 7 0 6 8
  --> ⊢ VV (oY (oT f)) x 0 1 2 3 4 5 6 7 8 + (-1 * VV f x 0 1 2 3 4 8 5 6 7 + -1 * VV f x 0 2 3 4 5 6 1 7 8 + -1 * VV f x 1 2 3 4 5 7 0 6 8) - (VV (-21 • f) x 0 1 2 3 4 5 6 7 8 + (-1 * VV (r6 6 f) x 0 1 2 3 4 8 5 6 7 + -1 * VV (r6 6 f) x 0 2 3 4 5 6 1 7 8 + -1 * VV (r6 6 f) x 1 2 3 4 5 7 0 6 8)) = 0
  vexp
  simp only [s0,s1,s2,s3,s4,s6,s7,Nat.reduceLT,neg_neg]
  ring
end

noncomputable section
open Function
structure Fm {n} (B:TT n→TT n→ℝ) : Prop where
  sy : ∀f g,B f g=B g f
  ad : ∀f g h,B f (g+h)=B f g+B f h
  sm : ∀f g (c:ℝ),B f (c•g)=c*B f g
  sw : ∀i j f g,B (Sw i j f) g=B f (Sw i j g)
section
variable {n:ℕ∞} {B:TT n→TT n→ℝ} (H:Fm B)
include H
lemma Fm.ng (f g) : B f (-g)= -B f g := by rw [←neg_one_smul ℝ g,H.sm];/-> ⊢ -1 * B f g = -B f g -/ ring
lemma Fm.sb (f g h) : B f (g-h)=B f g-B f h := by rw [sub_eq_add_neg,H.ad,H.ng];/-> ⊢ B f g + -B f h = B f g - B f h -/ ring
lemma Fm.al (f g h) : B (g+h) f=B g f+B h f := by simp only [H.sy _ f,H.ad]
lemma Fm.sl (f g h) : B (g-h) f=B g f-B h f := by simp only [H.sy _ f,H.sb]
lemma Fm.ml (f g) (c:ℝ) : B (c•g) f=c*B g f := by simp only [H.sy _ f,H.sm]
lemma Fm.Y (f g) : B (oY f) g=B f (oY g) := by simp only [oY,H.al,H.sl,H.ml,H.sw,H.ad,H.sb,H.sm]
lemma Fm.J (f g) : B (oJ f) g=B f (oJ g) := by simp only [oJ,H.al,H.sl,H.ml,H.sw,H.ad,H.sb,H.sm]
lemma Fm.K (f g) : B (oK f) g=B f (oK g) := by simp only [oK,H.al,H.sl,H.ml,H.sw,H.ad,H.sb,H.sm]
lemma Fm.L (f g) : B (oL f) g=B f (oL g) := by simp only [oL,H.al,H.sl,H.ml,H.sw,H.ad,H.sb,H.sm]
lemma Fm.X (f g) : B (oX f) g=B f (oX g) := by simp only [oX,H.al,H.sl,H.ml,H.sw,H.ad,H.sb,H.sm]
lemma Fm.T {f} (h:An c6 f) (p:r6 6 f=f) : B (oT f) (oT f)=14*B f f := by
  have a:=H.X f (oT f)
  --> a : B (oX f) (oT f) = B f (oX (oT f))
  have b:=H.Y f (oT f)
  --> b : B (oY f) (oT f) = B f (oY (oT f))
  rw [eX h,eXT h p,H.sm] at a
  --> a : B (oT f) (oT f) = -4 * B f (oT f)
  rw [eY h,eYT h p,H.sm,H.ml] at b
  --> b : 6 * B f (oT f) = -21 * B f f
  linarith
end
lemma tc {n} (f:TT n) : Cc f.1 := ⟨f.2.1.continuous,f.2.2⟩
lemma sxa (i j x k) : sx i j x k=x (Equiv.swap i j k) := rfl
lemma sxx (i j x) : sx i j (sx i j x)=x := (sx i j).left_inv x
lemma Swa {n} (i j) (f:TT n) (x) : (Sw i j f).1 x=f.1 (sx i j x) := rfl
lemma mps {n} (i j:Fin n) : MeasurePreserving (fun x:Fin n→Space=>x∘Equiv.swap i j) :=
  volume_preserving_arrowCongr' (Equiv.swap i j) (.refl Space) (.id _)
lemma isx (i j) (f:X9→ℝ) : ∫x,f (sx i j x)=∫x,f x := (mps i j).integral_comp (sx i j).toHomeomorph.measurableEmbedding f
def ip {n} (f g:TT n) := ∫x,f.1 x*g.1 x
lemma ip0 {n} (f:TT n) : 0≤ ip f f := integral_nonneg fun _=>mul_self_nonneg _
lemma ipi {n} (f g:TT n) : Integrable fun x=>f.1 x*g.1 x := ((tc g).l (tc f).c).i
lemma ipF {n} : Fm (@ip n) where
  sy f g := by simp only [ip,mul_comm]
  ad f g h := by unfold ip;rw [←integral_add (ipi _ _) (ipi _ _)];/-> ⊢ ∫ (x : X9), ↑f x * ↑(g + h) x = ∫ (a : X9), ↑f a * ↑g a + ↑f a * ↑h a -/ simp [mul_add]
  sm f g c := by unfold ip;rw [←integral_const_mul];/-> ⊢ ∫ (x : X9), ↑f x * ↑(c • g) x = ∫ (a : X9), c * (↑f a * ↑g a) -/ simp [mul_left_comm]
  sw i j f g := by unfold ip;rw [←isx i j];/-> ⊢ ∫ (x : X9), ↑((Sw i j) f) ((sx i j) x) * ↑g ((sx i j) x) = ∫ (x : X9), ↑f x * ↑((Sw i j) g) x -/ simp only [Swa,sxx]
def xch (i:Fin 9) : X9×Space ≃ₜ X9×Space where
  toFun p := (update p.1 i p.2,p.1 i)
  invFun p := (update p.1 i p.2,p.1 i)
  left_inv p := by simp
  right_inv p := by simp
  continuous_toFun := by fun_prop
  continuous_invFun := by fun_prop
lemma xp (i) : MeasurePreserving (xch i) (volume.prod volume) (volume.prod volume) := by
  have a:=volume_preserving_piFinSuccAbove (fun _:Fin 10=>Space) 0
  --> a : MeasurePreserving (⇑(MeasurableEquiv.piFinSuccAbove (fun x => Space) 0)) volume volume
  convert (Measure.measurePreserving_swap.comp (a.comp ((mps 0 i.succ).comp a.symm))).comp Measure.measurePreserving_swap using 1
  --> ⊢ ⇑(xch i) = (Prod.swap ∘ ⇑(MeasurableEquiv.piFinSuccAbove (fun x => Space) 0) ∘ (fun x => x ∘ ⇑(Equiv.swap 0 i.succ)) ∘ ⇑(MeasurableEquiv.piFinSuccAbove (fun x => Space) 0).symm) ∘ Prod.swap
  funext ⟨x,y⟩
  --> x : X9;  y : Space  ⊢ (xch i) (x, y) = (… ∘ Prod.swap) (x, y)
  refine Prod.ext (funext fun k=>?_) ?_
  --> k : Fin 9  ⊢ ((xch i) (x, y)).1 k = (… (x, y)).1 k
  · by_cases h:k=i <;> simp [xch,Fin.tail,Equiv.swap_apply_def,h,Fin.consEquiv]
  --> ⊢ ((xch i) (x, y)).2 = (… (x, y)).2
  · simp [xch,Fin.consEquiv]
lemma xi (i) (H:X9×Space→ℝ) (h:Integrable H (volume.prod volume)) : Integrable (fun p:X9×Space=>H (update p.1 i p.2,p.1 i)) (volume.prod volume) := (xp i).integrable_comp_of_integrable h
lemma xe (i) (H:X9×Space→ℝ) (h:Integrable H (volume.prod volume)) : ∫x:X9,∫y,H (update x i y,x i)=∫x,∫y,H (x,y) := by
  rw [←integral_prod _ h,←(xp i).integral_comp (xch i).measurableEmbedding]
  --> ⊢ ∫ (x : X9) (y : Space), H (update x i y, x i) = ∫ (x : X9 × Space), H ((xch i) x) ∂volume.prod volume
  exact (integral_prod _ (xi i H h)).symm
lemma xm {F:X9→ℝ} {g:Space→ℝ} (a:Integrable F) (b:Integrable g) : ∫x:X9,∫y,F (update x 5 y)*g (x 5)=(∫x,F x)*∫y,g y := by
  refine (xe 5 _ (a.mul_prod b)).trans ?_
  --> ⊢ ∫ (x : X9) (y : Space), F (x, y).1 * g (x, y).2 = (∫ (x : X9), F x) * ∫ (y : Space), g y
  simp only [integral_const_mul,integral_mul_const]
lemma hcs {X} [NormedAddCommGroup X] [ProperSpace X] {f:X→ℝ} (R:ℝ) (h:∀x,f x≠0→‖x‖≤R) : HasCompactSupport f :=
  .of_support_subset_isCompact (isCompact_closedBall 0 R) fun x a=>by simpa using h x a
lemma rad {X} [NormedAddCommGroup X] {f:X→ℝ} (h:HasCompactSupport f) : ∃R>0,∀x,f x≠0→‖x‖≤R := …  -- left out, as it's much like another proof
lemma rad9 {n} (f:TT n) : ∃R>0,∀x,f.1 x≠0→∀i,‖x i‖≤R := by
  obtain ⟨R,a,b⟩:=rad f.2.2
  --> R : ℝ;  a : R > 0;  b : ∀ (x : X9), ↑f x ≠ 0 → ‖x‖ ≤ R
  exact ⟨R,a,fun x h i=>(norm_le_pi_norm x i).trans (b x h)⟩
lemma slc {n} (f:TT n) (x) : Cc fun y=>f.1 (update x 5 y) := by
  obtain ⟨R,a,b⟩:=rad9 f
  --> R : ℝ;  a : R > 0;  b : ∀ (x : X9), ↑f x ≠ 0 → ∀ (i : Fin 9), ‖x i‖ ≤ R
  exact ⟨(tc f).c.comp (by fun_prop),hcs R fun y h=>by simpa using b _ h 5⟩
lemma hc2 {n} (f:TT n) {b:Space→ℝ} (hb:Cc b) {g:X9→ℝ} (h:∀x,g x≠0→b (x 5)≠0 ∧ ∃y,f.1 (update x 5 y)≠0) : HasCompactSupport g := by
  obtain ⟨R,a,c⟩:=rad9 f
  --> R : ℝ;  a : R > 0;  c : ∀ (x : X9), ↑f x ≠ 0 → ∀ (i : Fin 9), ‖x i‖ ≤ R
  obtain ⟨S,_,d⟩:=rad hb.s
  --> S : ℝ;  left✝ : S > 0;  d : ∀ (x : Space), b x ≠ 0 → ‖x‖ ≤ S
  refine hcs (max R S) fun x k=>(pi_norm_le_iff_of_nonneg (by positivity)).2 fun i=>?_
  --> x : X9;  k : g x ≠ 0;  i : Fin 9  ⊢ ‖x i‖ ≤ max R S
  obtain ⟨u,y,v⟩:=h x k
  --> u : b (x 5) ≠ 0;  y : Space;  v : ↑f (update x 5 y) ≠ 0
  by_cases e:i=5
  --> e : i = 5
  · exact le_max_of_le_right (e ▸ d _ u)
  --> e : ¬i = 5
  · exact le_max_of_le_left (by simpa [e] using c _ v i)
lemma sxu {i j:Fin 9} (a:i≠5) (b:j≠5) (x y) : update (sx i j x) 5 y=sx i j (update x 5 y) := by
  funext k;simp only [update_apply,sxa,Equiv.swap_apply_def];/-> k : Fin 9  ⊢ (if k = 5 then y else x (if k = i then j else if k = j then i else k)) = if (if k = i then j else if k = j then i else k) = 5 then y else x (if k = i then j else if k = j then i else k) -/ grind
lemma sx5 {i j:Fin 9} (a:i≠5) (b:j≠5) (x) : sx i j x 5=x 5 := by rw [sxa,Equiv.swap_apply_of_ne_of_ne a.symm b.symm]
def Cm {n} (P:TT n →ₗ[ℝ] TT n) := ∀i j f,i≠5→j≠5→P (Sw i j f)=Sw i j (P f)
lemma Cm.W {n P} (H:@Cm n P) {f} (h:An cW f) : An cW (P f) := fun i j a b=>by
  --> ⊢ (Sw i j) (P f) = -P f
  have:i≠5 ∧ j≠5 := by revert i j;/-> ⊢ ∀ (i j : Fin 9), i < j → cW i = cW j → i ≠ 5 ∧ j ≠ 5 -/ decide
  rw [←H i j f this.1 this.2,h i j a b,map_neg]
lemma W6 {n} {f:TT n} (h:An c6 f) : An cW f := fun i j a b=>h i j a (by revert i j;/-> ⊢ ∀ (i j : Fin 9), i < j → cW i = cW j → c6 i = c6 j -/ decide)
lemma W5 {n} {f:TT n} (h:An c5 f) : An cW f := fun i j a b=>h i j a (by revert i j;decide)
section
variable {b:Space→ℝ} (hb:Cc b)
def Pj : TT 0 →ₗ[ℝ] TT 0 where
  toFun f := ⟨fun x=>b (x 5)*∫y,b y*f.1 (update x 5 y),by
    --> ⊢ (fun x => b (x 5) * ∫ (y : Space), b y * ↑f (update x 5 y)) ∈ TT 0
    have c:=hb.c
    --> c : Continuous b
    have d:=(tc f).c
    --> d : Continuous ↑f
    refine ⟨contDiff_zero.2 (Continuous.mul (by fun_prop) ?_),hc2 f hb fun x h=>⟨left_ne_zero_of_mul h,?_⟩⟩
    --> ⊢ Continuous fun x => ∫ (y : Space), b y * ↑f (update x 5 y)
    · rw [←continuousOn_univ]
      --> ⊢ ContinuousOn (fun x => ∫ (y : Space), b y * ↑f (update x 5 y)) Set.univ
      exact continuousOn_integral_of_compact_support hb.s (Continuous.continuousOn (by fun_prop)) fun x y _ h=>by simp [image_eq_zero_of_notMem_tsupport h]
    --> x : X9;  h : b (x 5) * ∫ (y : Space), b y * ↑f (update x 5 y) ≠ 0  ⊢ ∃ y, ↑f (update x 5 y) ≠ 0
    · contrapose! h;/-> h : ∀ (y : Space), ↑f (update x 5 y) = 0  ⊢ b (x 5) * ∫ (y : Space), b y * ↑f (update x 5 y) = 0 -/ simp [h]⟩
  map_add' f g := by ext x;/-> x : X9  ⊢ ↑⟨fun x => b (x 5) * ∫ (y : Space), b y * ↑(f + g) (update x 5 y), ⋯⟩ x = ↑(⟨fun x => b (x 5) * ∫ (y : Space), b y * ↑f (update x 5 y), ⋯⟩ + ⟨fun x => b (x 5) * ∫ (y : Space), b y * ↑g (update x 5 y), ⋯⟩) x -/ simp [mul_add,integral_add ((slc f x).l hb.c).i ((slc g x).l hb.c).i]
  map_smul' c f := by ext x;/-> x : X9  ⊢ ↑⟨fun x => b (x 5) * ∫ (y : Space), b y * ↑(c • f) (update x 5 y), ⋯⟩ x = ↑((RingHom.id ℝ) c • ⟨fun x => b (x 5) * ∫ (y : Space), b y * ↑f (update x 5 y), ⋯⟩) x -/ simp [mul_left_comm _ c,integral_const_mul]
lemma Pa (f x) : (Pj hb f).1 x=b (x 5)*∫y,b y*f.1 (update x 5 y) := rfl
lemma Pc : Cm (Pj hb) := fun i j f a c=>by ext x;/-> x : X9  ⊢ ↑((Pj hb) ((Sw i j) f)) x = ↑((Sw i j) ((Pj hb) f)) x -/ simp only [Pa,Swa,sxu a c,sx5 a c]
lemma Ps (f g) : ip (Pj hb f) g=ip f (Pj hb g) := by
  have c:=hb.c
  --> c : Continuous b
  have d:=(tc f).c
  --> d : Continuous ↑f
  have e:=(tc g).c
  --> e : Continuous ↑g
  obtain ⟨R,_,r⟩:=rad f.2.2
  --> R : ℝ;  left✝ : R > 0;  r : ∀ (x : X9), ↑f x ≠ 0 → ‖x‖ ≤ R
  obtain ⟨S,_,s⟩:=rad hb.s
  --> S : ℝ;  left✝ : S > 0;  s : ∀ (x : Space), b x ≠ 0 → ‖x‖ ≤ S
  have:=xe 5 (fun p=>f.1 p.1*(b (p.1 5)*(b p.2*g.1 (update p.1 5 p.2)))) (Continuous.integrable_of_hasCompactSupport (by fun_prop) (hcs (max R S) fun p h=>by
    --> p : X9 × Space;  h : ↑f p.1 * (b (p.1 5) * (b p.2 * ↑g (update p.1 5 p.2))) ≠ 0  ⊢ ‖p‖ ≤ max R S
    simp only [mul_ne_zero_iff] at h
    --> h : ↑f p.1 ≠ 0 ∧ b (p.1 5) ≠ 0 ∧ b p.2 ≠ 0 ∧ ↑g (update p.1 5 p.2) ≠ 0
    exact max_le_max (r _ h.1) (s _ h.2.2.1)))
  --> this : ∫ (x : X9) (y : Space), ↑f (update x 5 y, x 5).1 * (b ((update x 5 y, x 5).1 5) * (b (update x 5 y, x 5).2 * ↑g (update (update x 5 y, x 5).1 5 (update x 5 y, x 5).2))) = ∫ (x : X9) (y : Space), ↑f (x, y).1 * (b ((x, y).1 5) * (b (x, y).2 * ↑g (update (x, y).1 5 (x, y).2)))
  rw [ipF.sy]
  --> ⊢ ip g ((Pj hb) f) = ip f ((Pj hb) g)
  simp only [ip,Pa,←integral_const_mul]
  --> ⊢ ∫ (x : X9) (a : Space), ↑g x * (b (x 5) * (b a * ↑f (update x 5 a))) = ∫ (x : X9) (a : Space), ↑f x * (b (x 5) * (b a * ↑g (update x 5 a)))
  refine Eq.trans ?_ this
  --> ⊢ … = ∫ (x : X9) (y : Space), ↑f (update x 5 y, x 5).1 * (b ((update x 5 y, x 5).1 5) * (b (update x 5 y, x 5).2 * ↑g (update (update x 5 y, x 5).1 5 (update x 5 y, x 5).2)))
  congr 1;funext x;congr 1;funext y;simp only [update_idem,update_self,update_eq_self];/-> x : X9;  y : Space  ⊢ ↑g x * (b (x 5) * (b y * ↑f (update x 5 y))) = ↑f (update x 5 y) * (b y * (b (x 5) * ↑g x)) -/ ring
lemma P2 (f) : Pj hb (Pj hb f)=(∫y,b y^2)•Pj hb f := by
  ext x;simp only [Pa,Submodule.coe_smul,Pi.smul_apply,smul_eq_mul,update_idem,update_self,←mul_assoc,integral_mul_const,sq];/-> x : X9  ⊢ (b (x 5) * ∫ (a : Space), b a * b a) * ∫ (y : Space), b y * ↑f (update x 5 y) = (∫ (y : Space), b y * b y) * b (x 5) * ∫ (y : Space), b y * ↑f (update x 5 y) -/ ring
lemma Pz {f i} (a:i≠5) (h:Sw i 5 f= -f) : ip (Pj hb f) (Sw i 5 (Pj hb f))=0 := by
  rw [Ps]
  --> ⊢ ip f ((Pj hb) ((Sw i 5) ((Pj hb) f))) = 0
  suffices ∀x,(Pj hb (Sw i 5 (Pj hb f))).1 x=0 by simp [ip,this]
  intro x
  --> x : X9
  let G:=fun y z=>b y*(b z*f.1 (update (update x i y) 5 z))
  have c:=hb.c
  --> c : Continuous b
  have d:=(tc f).c
  --> d : Continuous ↑f
  obtain ⟨S,_,s⟩:=rad hb.s
  --> S : ℝ;  left✝ : S > 0;  s : ∀ (x : Space), b x ≠ 0 → ‖x‖ ≤ S
  have A:∫y,∫z,G y z=∫z,∫y,G y z := integral_integral_swap (Continuous.integrable_of_hasCompactSupport (by unfold G;fun_prop) (hcs S fun p h=>max_le (s _ (left_ne_zero_of_mul h)) (s _ (left_ne_zero_of_mul (right_ne_zero_of_mul h)))))
  have B (y z):G y z= -G z y := by
    have e:update (update x i y) 5 z=sx i 5 (update (update x i z) 5 y) := by
      funext k;simp only [update_apply,sxa,Equiv.swap_apply_def];clear *-a;/-> k : Fin 9  ⊢ (if k = 5 then z else if k = i then y else x k) = if (if k = i then 5 else if k = 5 then i else k) = 5 then y else if (if k = i then 5 else if k = 5 then i else k) = i then z else x (if k = i then 5 else if k = 5 then i else k) -/ grind
    simp only [G];rw [e,←Swa,h];simp;/-> ⊢ b y * (b z * ↑f (update (update x i z) 5 y)) = b z * (b y * ↑f (update (update x i z) 5 y)) -/ ring
  have C:∫z,∫y,G y z= -∫z,∫y,G z y := by simp only [←integral_neg,←B]
  have e (y z):update (sx i 5 (update x 5 y)) 5 z=update (update x i y) 5 z := by
    funext k;simp only [update_apply,sxa,Equiv.swap_apply_def];clear *-a;/-> k : Fin 9  ⊢ (if k = 5 then z else if (if k = i then 5 else if k = 5 then i else k) = 5 then y else x (if k = i then 5 else if k = 5 then i else k)) = if k = 5 then z else if k = i then y else x k -/ grind
  have D:∫y,∫z,G y z=0 := by linarith
  simp only [G,integral_const_mul] at D
  --> D : ∫ (y : Space), b y * ∫ (a : Space), b a * ↑f (update (update x i y) 5 a) = 0
  simp only [Pa,Swa,e,sxa,Equiv.swap_apply_right,update_of_ne a,mul_left_comm _ (b (x i)),integral_const_mul,D,mul_zero]
lemma N0 (f) : 0≤ ip f (Pj hb f) := by
  by_contra! h
  --> h : ip f ((Pj hb) f) < 0  ⊢ False
  have t:0≤∫y,b y^2 := by positivity
  obtain ⟨s,e⟩:∃s,s*ip f (Pj hb f)= -ip f f-1 := ⟨_,div_mul_cancel₀ _ h.ne⟩
  have:=ip0 (f+s•Pj hb f)
  --> this : 0 ≤ ip (f + s • (Pj hb) f) (f + s • (Pj hb) f)
  simp only [ipF.ad,ipF.al,ipF.sm,ipF.ml,Ps,P2] at this
  --> this : 0 ≤ ip f f + s * ip f ((Pj hb) f) + (s * ip f ((Pj hb) f) + s * (s * ((∫ (y : Space), b y ^ 2) * ip f ((Pj hb) f))))
  linarith [ip0 f,mul_le_mul_of_nonneg_left h.le (mul_nonneg t (sq_nonneg s))]
variable {t:ℝ} (t0:0<t) (ht:∫y,b y^2≤t)
include t0 ht
lemma bes {f} (O:TT 0→TT 0) (m:ℝ) (m0:0≤ m) (s:∀f g,ip (O f) g=ip f (O g)) (a:O f=m•f) (c:O (O (Pj hb f))=m•O (Pj hb f)) (d:ip (Pj hb f) (O (Pj hb f))=ip (Pj hb f) (Pj hb f)) : m*ip f (Pj hb f)≤t*ip f f := by
  have:=ip0 (t•f-O (Pj hb f))
  --> this : 0 ≤ ip (t • f - O ((Pj hb) f)) (t • f - O ((Pj hb) f))
  simp only [ipF.sb,ipF.sl,ipF.sm,ipF.ml] at this
  --> this : 0 ≤ t * (t * ip f f) - t * ip (O ((Pj hb) f)) f - (t * ip f (O ((Pj hb) f)) - ip (O ((Pj hb) f)) (O ((Pj hb) f)))
  rw [s _ (O _),c,ipF.sm,d,ipF.sy (O _) f,←s,a,ipF.ml,Ps,P2,ipF.sm] at this
  --> this : 0 ≤ t * (t * ip f f) - t * (m * ip f ((Pj hb) f)) - (t * (m * ip f ((Pj hb) f)) - m * ((∫ (y : Space), b y ^ 2) * ip f ((Pj hb) f)))
  refine le_of_mul_le_mul_left ?_ t0
  --> ⊢ t * (m * ip f ((Pj hb) f)) ≤ t * (t * ip f f)
  linarith [mul_le_mul_of_nonneg_left ht (mul_nonneg m0 (N0 hb f))]
lemma oc5 {f} (h:An c5 f) : ip f (Pj hb f)≤t/4*ip f f := by
  have z (j:Fin 9) (a:5<j):ip (Pj hb f) (Sw 5 j (Pj hb f))=0 := by
    have e (g:TT 0):Sw 5 j g=Sw j 5 g := by ext x;/-> x : X9  ⊢ ↑((Sw 5 j) g) x = ↑((Sw j 5) g) x -/ exact congrArg (fun s:Equiv.Perm _=>g.1 (x∘s)) (Equiv.swap_comm _ _)
    rw [e];/-> ⊢ ip ((Pj hb) f) ((Sw j 5) ((Pj hb) f)) = 0 -/ exact Pz hb a.ne' (by rw [←e];/-> ⊢ (Sw 5 j) f = -f -/ exact h _ _ a (by clear e;revert j;/-> ⊢ ∀ (j : Fin 9), 5 < j → c5 5 = c5 j -/ decide))
  have:=bes hb t0 ht oJ 4 (by simp) ipF.J (eJ h) (eJ (anJ ((Pc hb).W (W5 h)))) (by simp (disch:=decide) only [oJ,ipF.sb,z,one_smul,sub_zero])
  --> this : 4 * ip f ((Pj hb) f) ≤ t * ip f f
  linarith
lemma oc6 {f} (h:An c6 f) (p:r6 6 f=f) : ip (oT f) (Pj hb (oT f))≤t/5.25*ip (oT f) (oT f) := by
  have z (j:Fin 9) (a:j<5):=Pz hb a.ne (h _ _ a (by revert j;/-> ⊢ ∀ j < 5, c6 j = c6 5 -/ decide))
  --> z : ∀ j < 5, ip ((Pj hb) f) ((Sw j 5) ((Pj hb) f)) = 0
  have:=bes hb t0 ht oY 6 (by simp) ipF.Y (eY h) (eY (anY ((Pc hb).W (W6 h)))) (by simp (disch:=decide) only [oY,ipF.sb,z,one_smul,sub_zero])
  --> this : 6 * ip f ((Pj hb) f) ≤ t * ip f f
  have k (g):oK (Pj hb g)=Pj hb (oK g) := by simp (disch:=decide) only [oK,map_add,map_smul,Pc hb _ _ _]
  have a:=ipF.K (oE f) (Pj hb (oT f))
  --> a : ip (oK (oE f)) ((Pj hb) (oT f)) = ip (oE f) (oK ((Pj hb) (oT f)))
  rw [k,eKE h p,eK (anT h) (puT h p),map_smul,ipF.sm,←neg_one_smul ℝ (oE f),ipF.ml] at a
  --> a : -1 * ip (oE f) ((Pj hb) (oT f)) = 3 * ip (oE f) ((Pj hb) (oT f))
  have e:(4:ℝ)•f=oE f-oT f := by unfold oE oT;/-> ⊢ 4 • f = 0 • f + (Sw 5 6) f + (Sw 5 7) f + (Sw 5 8) f - (-4 • f + (Sw 5 6) f + (Sw 5 7) f + (Sw 5 8) f) -/ module
  have c:=congrArg (fun g=>ip g (Pj hb g)) e
  --> c : ip (4 • f) ((Pj hb) (4 • f)) = ip (oE f - oT f) ((Pj hb) (oE f - oT f))
  simp only [map_smul,map_sub,ipF.sb,ipF.sl,ipF.sm,ipF.ml] at c
  --> c : 4 * (4 * ip f ((Pj hb) f)) = ip (oE f) ((Pj hb) (oE f)) - ip (oT f) ((Pj hb) (oE f)) - (ip (oE f) ((Pj hb) (oT f)) - ip (oT f) ((Pj hb) (oT f)))
  have d:=(ipF.sy _ _).trans (Ps hb (oT f) (oE f))
  --> d : ip (oE f) ((Pj hb) (oT f)) = ip (oT f) ((Pj hb) (oE f))
  rw [ipF.T h p];norm_num;/-> ⊢ ip (oT f) ((Pj hb) (oT f)) ≤ t / (21 / 4) * (14 * ip f f) -/ linarith [N0 hb (oE f)]
end
end

noncomputable section
open Function Numerics Finset
lemma sing {φ:X9→ℝ} (h:Cc φ) (i) (g:X9→Space) (c:Continuous g) (u:∀x y,g (update x i y)=g x) : Integrable fun x=>1/‖x i-g x‖*φ x := by
  obtain ⟨R,R0,r⟩:=rad h.s
  --> R : ℝ;  R0 : R > 0;  r : ∀ (x : X9), φ x ≠ 0 → ‖x‖ ≤ R
  obtain ⟨S,s⟩:=h.s.isCompact.exists_bound_of_continuousOn (f:=fun x=>x i-g x) (by fun_prop)
  --> S : ℝ;  s : ∀ x ∈ tsupport φ, ‖x i - g x‖ ≤ S
  have l:LocallyIntegrable fun y:Space=>1/‖y‖ := locallyIntegrable_of_norm_le_rpow (C:=1) (α:=1) (by simp) (by simp) (.of_forall fun y=>by simp [Real.rpow_neg_one]) (Measurable.aestronglyMeasurable (by fun_prop))
  have a:=(l.integrableOn_isCompact (isCompact_closedBall 0 S)).integrable_indicator measurableSet_closedBall
  --> a : Integrable ((Metric.closedBall 0 S).indicator fun y => 1 / ‖y‖) volume
  have b:=((locallyIntegrable_const (μ:=volume) (1:ℝ)).integrableOn_isCompact (isCompact_closedBall (0:X9) R)).integrable_indicator measurableSet_closedBall
  --> b : Integrable ((Metric.closedBall 0 R).indicator fun x => 1) volume
  have m:MeasurePreserving (fun p:X9×Space=>(p.1,p.2-g p.1)) (volume.prod volume) (volume.prod volume) := (MeasurePreserving.id volume).skew_product (g:=fun x y=>y-g x) (by fun_prop) (.of_forall fun x=>map_sub_right_eq_self _ _)
  obtain ⟨y,k,hy⟩:=(Measure.dense_of_ae (xi i _ (m.integrable_comp_of_integrable (b.mul_prod a))).prod_left_ae).exists_dist_lt 0 R0
  --> y : Space
  --> k : y ∈ {x | Integrable (fun x_1 => ((fun z => (Metric.closedBall 0 R).indicator (fun x => 1) z.1 * (Metric.closedBall 0 S).indicator (fun y => 1 / ‖y‖) z.2) ∘ fun p => (p.1, p.2 - g p.1)) (update (x_1, x).1 i (x_1, x).2, (x_1, x).1 i)) volume}
  --> hy : dist 0 y < R
  obtain ⟨C,hC⟩:=h.s.exists_bound_of_continuous h.c
  --> C : ℝ;  hC : ∀ (x : X9), ‖φ x‖ ≤ C
  refine (Integrable.mul_bdd k h.c.aestronglyMeasurable (.of_forall hC)).congr (.of_forall fun x=>?_)
  --> x : X9
  --> ⊢ (fun x => ((fun z => (Metric.closedBall 0 R).indicator (fun x => 1) z.1 * (Metric.closedBall 0 S).indicator (fun y => 1 / ‖y‖) z.2) ∘ fun p => (p.1, p.2 - g p.1)) (update (x, y).1 i (x, y).2, (x, y).1 i) * φ x) x = (fun x => 1 / ‖x i - g x‖ * φ x) x
  by_cases z:φ x=0
  --> z : φ x = 0
  · simp [z]
  --> z : ¬φ x = 0
  have:‖update x i y‖≤R := (pi_norm_le_iff_of_nonneg R0.le).2 fun j=>by
    --> j : Fin 9  ⊢ ‖update x i y j‖ ≤ R
    by_cases e:j=i
    --> e : j = i
    · simpa [e] using hy.le
    --> e : ¬j = i
    · simpa [e] using (norm_le_pi_norm x j).trans (r x z)
  simp [Set.indicator,u,this,s x (subset_tsupport _ z)]
def V0 (y:Space) : ℝ := ∑c∈range 5,zz c/‖y-ctr c‖
def pot (x:X9) := (∑i,∑j,1/‖x i-x j‖)/2-∑i,V0 (x i)+nuclearRepulsion nuclei
lemma pot_eq (x) : coulomb nuclei x+nuclearRepulsion nuclei=pot x := by
  unfold pot coulomb;rw [sum_sub_distrib];congr 2
  --> ⊢ ∑ x_1, ∑ j < x_1, 1 / ‖x x_1 - x j‖ = (∑ i, ∑ j, 1 / ‖x i - x j‖) / 2
  · simp only [←filter_gt_eq_Iio,sum_filter]
    --> ⊢ (∑ x_1, ∑ a, if a < x_1 then 1 / ‖x x_1 - x a‖ else 0) = (∑ i, ∑ j, 1 / ‖x i - x j‖) / 2
    have (i j:Fin 9):1/‖x i-x j‖=(if j< i then 1/‖x i-x j‖ else 0)+(if i<j then 1/‖x j-x i‖ else 0) := by
      rcases lt_trichotomy i j with h|h|h
      --> h : i < j
      · simp [h,h.not_gt,norm_sub_rev]
      --> h : i = j
      · simp [h]
      --> h : j < i
      · simp [h,h.not_gt]
    have e:=Fintype.sum_congr _ _ fun i=>Fintype.sum_congr _ _ (this i)
    --> e : ∑ a, ∑ a_1, 1 / ‖x a - x a_1‖ = ∑ a, ∑ a_1, ((if a_1 < a then 1 / ‖x a - x a_1‖ else 0) + if a < a_1 then 1 / ‖x a_1 - x a‖ else 0)
    simp only [sum_add_distrib] at e
    --> e : ∑ a, ∑ a_1, 1 / ‖x a - x a_1‖ = (∑ x_1, ∑ x_2, if x_2 < x_1 then 1 / ‖x x_1 - x x_2‖ else 0) + ∑ x_1, ∑ x_2, if x_1 < x_2 then 1 / ‖x x_2 - x x_1‖ else 0
    rw [e,sum_comm (f:=fun i j=>if i<j then 1/‖x j-x i‖ else 0)];/-> ⊢ … = ((∑ x_1, ∑ x_2, if x_2 < x_1 then 1 / ‖x x_1 - x x_2‖ else 0) + ∑ y, ∑ x_1, if x_1 < y then 1 / ‖x y - x x_1‖ else 0) / 2 -/ ring
  --> ⊢ ∑ x_1, (List.map (fun n => n.1 / ‖x x_1 - n.2‖) nuclei).sum = ∑ i, V0 (x i)
  · congr 1;funext i;/-> i : Fin 9  ⊢ (List.map (fun n => n.1 / ‖x i - n.2‖) nuclei).sum = V0 (x i) -/ norm_num [nuclei,V0,sum_range_succ,zz,ctr,nx,ny,nz,add_assoc]
lemma Vi {φ:X9→ℝ} (h:Cc φ) (i) : Integrable fun x=>V0 (x i)*φ x := by
  simp only [V0,sum_mul]
  --> ⊢ Integrable (fun x => ∑ i_1 ∈ range 5, zz i_1 / ‖x i - ctr i_1‖ * φ x) volume
  exact integrable_finset_sum _ fun c _=>((sing h i (fun _=>ctr c) continuous_const fun _ _=>rfl).const_mul (zz c:ℝ)).congr (.of_forall fun x=>by ring)
lemma poti {φ:X9→ℝ} (h:Cc φ) (l) : Integrable fun x=>(pot x-l)*φ x := by
  have (i j:Fin 9):Integrable fun x:X9=>1/‖x i-x j‖*φ x := by
    by_cases e:j=i
    --> e : j = i
    · simp [e]
    --> e : ¬j = i
    exact sing h i (· j) (by fun_prop) (by simp [e])
  refine ((((integrable_finset_sum univ fun i _=>integrable_finset_sum univ fun j _=>this i j).div_const 2).sub (integrable_finset_sum univ fun i _=>Vi h i)).add (h.i.const_mul (nuclearRepulsion nuclei-l))).congr (.of_forall fun x=>?_)
  --> x : X9
  --> ⊢ (((fun x => (∑ i, ∑ i_1, 1 / ‖x i - x i_1‖ * φ x) / 2) - fun a => ∑ i, V0 (a i) * φ a) + fun x => (nuclearRepulsion nuclei - l) * φ x) x = (fun x => (pot x - l) * φ x) x
  simp only [Pi.add_apply,Pi.sub_apply,←sum_mul,pot];/-> ⊢ (∑ i, ∑ i_1, 1 / ‖x i - x i_1‖) * φ x / 2 - (∑ i, V0 (x i)) * φ x + (nuclearRepulsion nuclei - l) * φ x = ((∑ i, ∑ j, 1 / ‖x i - x j‖) / 2 - ∑ i, V0 (x i) + nuclearRepulsion nuclei - l) * φ x -/ ring
abbrev TS := TT ⊤
lemma t1 (f:TS) : ContDiff ℝ 1 f.1 := f.2.1.of_le (by simp)
lemma td (f:TS) (x) : DifferentiableAt ℝ f.1 x := (t1 f).differentiable (by simp) x
def Dv (i:Fin 9) (k:Fin 3) (f:TS) : TT 0 := ⟨fun x=>fderiv ℝ f.1 x (Pi.single i (ev k)),contDiff_zero.2 ((tc f).d (t1 f) _).c,((tc f).d (t1 f) _).s⟩
lemma Da (i k f x) : (Dv i k f).1 x=fderiv ℝ f.1 x (Pi.single i (ev k)) := rfl
def Ki (i) (f g:TS) (x) := (∑k,(Dv i k f).1 x*(Dv i k g).1 x)/2
lemma Kii (i f g) : Integrable (Ki i f g) := (integrable_finset_sum _ fun _ _=>ipi _ _).div_const 2
def qd (l:ℝ) (f g:TS) (x) := ∑i,Ki i f g x+(pot x-l)*(f.1 x*g.1 x)
lemma qi (l f g) : Integrable (qd l f g) := (integrable_finset_sum _ fun _ _=>Kii _ _ _).add (poti ((tc g).l (tc f).c) l)
def QQ (l f g) := ∫x,qd l f g x
lemma QF (l) : Fm (QQ l) where
  sy f g := by simp only [QQ,qd,Ki,mul_comm]
  ad f g h := by
    --> ⊢ QQ l f (g + h) = QQ l f g + QQ l f h
    unfold QQ;rw [←integral_add (qi _ _ _) (qi _ _ _)];congr 1;funext x
    --> x : X9  ⊢ qd l f (g + h) x = qd l f g x + qd l f h x
    simp only [qd,Ki,Da,Submodule.coe_add,fderiv_add (td g x) (td h x),ContinuousLinearMap.add_apply,Pi.add_apply,mul_add,sum_add_distrib,add_div];ring
  sm f g c := by
    --> ⊢ QQ l f (c • g) = c * QQ l f g
    unfold QQ;rw [←integral_const_mul];congr 1;funext x
    --> x : X9  ⊢ qd l f (c • g) x = c * qd l f g x
    simp only [qd,Ki,Da,Submodule.coe_smul,fderiv_const_smul (td g x),ContinuousLinearMap.smul_apply,Pi.smul_apply,smul_eq_mul,mul_left_comm _ c,←mul_sum,←sum_div];/-> ⊢ (c * ∑ i, ∑ i_1, (fderiv ℝ (↑f) x) (Pi.single i (ev i_1)) * (fderiv ℝ (↑g) x) (Pi.single i (ev i_1))) / 2 + c * ((pot x - l) * (↑f x * ↑g x)) = c * ((∑ i, ∑ k, (fderiv ℝ (↑f) x) (Pi.single i (ev k)) * (fderiv ℝ (↑g) x) (Pi.single i (ev k))) / 2 + (pot x - l) * (↑f x * ↑g x)) -/ ring
  sw i j f g := by
    --> ⊢ QQ l ((Sw i j) f) g = QQ l f ((Sw i j) g)
    have d (a k f x):(Dv a k (Sw i j f)).1 x=(Dv (Equiv.swap i j a) k f).1 (sx i j x) := by
      change fderiv ℝ (f.1∘sx i j) x _=fderiv ℝ f.1 _ _
      --> ⊢ (fderiv ℝ (↑f ∘ ⇑(sx i j)) x) (Pi.single a (ev k)) = (fderiv ℝ (↑f) ((sx i j) x)) (Pi.single ((Equiv.swap i j) a) (ev k))
      rw [(sx i j).comp_right_fderiv]
      --> ⊢ (fderiv ℝ (↑f) ((sx i j) x) ∘SL ↑(sx i j)) (Pi.single a (ev k)) = …
      refine congrArg (fderiv ℝ f.1 _) (funext fun b=>?_)
      --> b : Fin 9  ⊢ ↑↑(sx i j) (Pi.single a (ev k)) b = Pi.single ((Equiv.swap i j) a) (ev k) b
      simp [sxa,Pi.single_apply,Equiv.swap_apply_eq_iff]
    have p (x):pot (sx i j x)=pot x := by
      unfold pot;congr 2
      --> ⊢ (∑ i_1, ∑ j_1, 1 / ‖(sx i j) x i_1 - (sx i j) x j_1‖) / 2 = (∑ i, ∑ j, 1 / ‖x i - x j‖) / 2
      · congr 1;/-> ⊢ ∑ i_1, ∑ j_1, 1 / ‖(sx i j) x i_1 - (sx i j) x j_1‖ = ∑ i, ∑ j, 1 / ‖x i - x j‖ -/ exact Fintype.sum_equiv (Equiv.swap i j) _ _ fun _=>Fintype.sum_equiv (Equiv.swap i j) _ _ fun _=>rfl
      --> ⊢ ∑ i_1, V0 ((sx i j) x i_1) = ∑ i, V0 (x i)
      · exact Fintype.sum_equiv (Equiv.swap i j) _ _ fun _=>rfl
    unfold QQ;rw [←isx i j];congr 1;funext x
    --> x : X9  ⊢ qd l ((Sw i j) f) g ((sx i j) x) = qd l f ((Sw i j) g) x
    simp only [qd,Ki,d,p,Swa,sxx];congr 1
    --> ⊢ ∑ i_1, (∑ x_1, ↑(Dv ((Equiv.swap i j) i_1) x_1 f) x * ↑(Dv i_1 x_1 g) ((sx i j) x)) / 2 = ∑ i_1, (∑ x_1, ↑(Dv i_1 x_1 f) x * ↑(Dv ((Equiv.swap i j) i_1) x_1 g) ((sx i j) x)) / 2
    exact Fintype.sum_equiv (Equiv.swap i j) _ _ fun _=>by simp
def lo (f:TS) : TT 0 := ⟨f.1,contDiff_zero.2 (tc f).c,f.2.2⟩
lemma loA {P f} (h:An P f) : An P (lo f) := fun i j a b=>congrArg lo (h i j a b)
lemma liftI {G:X9→ℝ} (h:Integrable G) (p:∀x,0≤∫y,G (update x 5 y)) : 0≤∫x,G x := by
  let b:ContDiffBump (0:Space):=default
  have:=xm h (b.integrable_normed (μ:=volume))
  --> this : ∫ (x : X9) (y : Space), G (update x 5 y) * b.normed volume (x 5) = (∫ (x : X9), G x) * ∫ (y : Space), b.normed volume y
  rw [b.integral_normed,mul_one] at this
  --> this : ∫ (x : X9) (y : Space), G (update x 5 y) * b.normed volume (x 5) = ∫ (x : X9), G x
  rw [←this];refine integral_nonneg fun x=>?_
  --> x : X9  ⊢ 0 x ≤ ∫ (y : Space), G (update x 5 y) * b.normed volume (x 5)
  simp only [integral_mul_const];/-> ⊢ 0 x ≤ (∫ (a : Space), G (update x 5 a)) * b.normed volume (x 5) -/ exact mul_nonneg (p x) (b.nonneg_normed _)
def Occ (c:ℝ) (f:TS) := ∀(b:Space→ℝ) (hb:Cc b),∫y,b y^2≤tau→ ip (lo f) (Pj hb (lo f))≤c*ip f f
lemma ione (F:Facts) {c f} (H:Occ c f) {e} (e0:0<e) (e1:e≤1e-6) : ∫x,Ve e (x 5)*(f.1 x*f.1 x)≤(∫x,Ki 5 f f x)+(mu+c)*ip f f := by
  obtain ⟨g,gc,gi,gt,G⟩:=oneb F e0 e1
  --> g : Space → ℝ;  gc : Continuous g;  gi : Integrable (fun y => g y ^ 2) volume
  --> gt : ∫ (y : Space), g y ^ 2 ≤ tau
  --> G : ∀ (u : Space → ℝ), Cc u → ContDiff ℝ 1 u → 0 ≤ (∫ (y : Space), (∑ k, (fderiv ℝ u y) (ev k) ^ 2) / 2 + (mu - Ve e y) * u y ^ 2) + (∫ (y : Space), g y * u y) ^ 2
  obtain ⟨R,R0,r⟩:=rad9 f
  --> R : ℝ;  R0 : R > 0;  r : ∀ (x : X9), ↑f x ≠ 0 → ∀ (i : Fin 9), ‖x i‖ ≤ R
  let w:ContDiffBump (0:Space):=⟨R,R+1,R0,by simp⟩
  have hb:Cc fun y=>g y*w y := Cc.l ⟨w.continuous,w.hasCompactSupport⟩ gc
  have o:=H _ hb ((integral_mono hb.sq.i gi fun y=>by
    --> y : Space  ⊢ (g y * ↑w y) ^ 2 ≤ g y ^ 2
    simp only [mul_pow];exact mul_le_of_le_one_right (sq_nonneg _) (pow_le_one₀ w.nonneg w.le_one)).trans gt)
  --> o : ip (lo f) ((Pj hb) (lo f)) ≤ c * ip f f
  have cv:Continuous (Ve e):=cVe e0
  have a:=Kii 5 f f
  --> a : Integrable (Ki 5 f f) volume
  have b:=(ipi f f).const_mul mu
  --> b : Integrable (fun x => mu * (↑f x * ↑f x)) volume
  have d:Integrable fun x=>Ve e (x 5)*(f.1 x*f.1 x) := (((tc f).l (tc f).c).l (by fun_prop)).i
  have n:=ipi (lo f) (Pj hb (lo f))
  --> n : Integrable (fun x => ↑(lo f) x * ↑((Pj hb) (lo f)) x) volume
  have L:=liftI ((a.add (b.sub d)).add n) fun x=>by
    --> x : Fin 9 → Space
    --> ⊢ 0 ≤ ∫ (y : Space), (Ki 5 f f + ((fun x => mu * (↑f x * ↑f x)) - fun x => Ve e (x 5) * (↑f x * ↑f x)) + fun x => ↑(lo f) x * ↑((Pj hb) (lo f)) x) (update x 5 y)
    have s:=slc f x
    --> s : Cc fun y => ↑f (update x 5 y)
    have sd:ContDiff ℝ 1 fun y=>f.1 (update x 5 y) := (t1 f).comp (contDiff_update 1 x 5)
    have D (y k):fderiv ℝ (fun y=>f.1 (update x 5 y)) y (ev k)=(Dv 5 k f).1 (update x 5 y) := by
      apply fd_eq sd
      --> ⊢ HasDerivAt (fun t => ↑f (update x 5 (y + t • ev k))) (↑(Dv 5 k f) (update x 5 y)) 0
      have (t:ℝ):update x 5 (y+t•ev k)=update x 5 y+t•(Pi.single 5 (ev k):X9) := by funext j;/-> j : Fin 9  ⊢ update x 5 (y + t • ev k) j = (update x 5 y + t • Pi.single 5 (ev k)) j -/ by_cases h:j=5 <;> simp [h]
      simp only [this];/-> ⊢ HasDerivAt (fun t => ↑f (update x 5 y + t • Pi.single 5 (ev k))) (↑(Dv 5 k f) (update x 5 y)) 0 -/ simpa [Da] using lined (t1 f) (update x 5 y) (Pi.single 5 (ev k)) 0
    have W (y):g y*w y*f.1 (update x 5 y)=g y*f.1 (update x 5 y) := by
      by_cases z:f.1 (update x 5 y)=0
      --> z : ↑f (update x 5 y) = 0
      · simp [z]
      --> z : ¬↑f (update x 5 y) = 0
      rw [w.one_of_mem_closedBall (by simpa using r _ z 5),mul_one]
    refine (G _ s sd).trans_eq ?_
    --> ⊢ (∫ (y : Space), (∑ k, (fderiv ℝ (fun y => ↑f (update x 5 y)) y) (ev k) ^ 2) / 2 + (mu - Ve e y) * ↑f (update x 5 y) ^ 2) + (∫ (y : Space), g y * ↑f (update x 5 y)) ^ 2 = …
    rw [sq (∫y,_),←integral_mul_const,←integral_add _ ((s.l gc).i.mul_const _)]
    --> ⊢ ∫ (a : Space), (∑ k, (fderiv ℝ (fun y => ↑f (update x 5 y)) a) (ev k) ^ 2) / 2 + (mu - Ve e a) * ↑f (update x 5 a) ^ 2 + g a * ↑f (update x 5 a) * ∫ (y : Space), g y * ↑f (update x 5 y) = …
    · congr 1;funext y
      --> y : Space
      --> ⊢ (∑ k, (fderiv ℝ (fun y => ↑f (update x 5 y)) y) (ev k) ^ 2) / 2 + (mu - Ve e y) * ↑f (update x 5 y) ^ 2 + g y * ↑f (update x 5 y) * … = …
      simp only [Pi.add_apply,Pi.sub_apply,Pa,update_idem,update_self,Ki,D,sq]
      --> ⊢ (∑ x_1, ↑(Dv 5 x_1 f) (update x 5 y) * ↑(Dv 5 x_1 f) (update x 5 y)) / 2 + (mu - Ve e y) * (↑f (update x 5 y) * ↑f (update x 5 y)) + … = (∑ k, ↑(Dv 5 k f) (update x 5 y) * ↑(Dv 5 k f) (update x 5 y)) / 2 + (mu * (↑f (update x 5 y) * ↑f (update x 5 y)) - Ve e y * (↑f (update x 5 y) * ↑f (update x 5 y))) + ↑(lo f) (update x 5 y) * (g y * ↑w y * ∫ (y : Space), g y * ↑w y * ↑(lo f) (update x 5 y))
      simp only [lo,W];rw [←W y];/-> ⊢ … + g y * ↑w y * ↑f (update x 5 y) * … = … + ↑f (update x 5 y) * (g y * ↑w y * ∫ (y : Space), g y * ↑f (update x 5 y)) -/ ring
    --> ⊢ Integrable (fun y => …) volume
    · exact ((integrable_finset_sum _ fun k _=>(s.d sd _).sq.i).div_const 2).add (s.sq.l (by fun_prop)).i
  --> L : 0 ≤ ∫ (x : X9), (Ki 5 f f + ((fun x => mu * (↑f x * ↑f x)) - fun x => Ve e (x 5) * (↑f x * ↑f x)) + fun x => ↑(lo f) x * ↑((Pj hb) (lo f)) x) x
  rw [integral_add' (a.add (b.sub d)) n,integral_add' a (b.sub d),integral_sub' b d,integral_const_mul] at L
  --> L : 0 ≤ (∫ (a : X9), Ki 5 f f a) + ((mu * ∫ (a : X9), ↑f a * ↑f a) - ∫ (a : X9), Ve e (a 5) * (↑f a * ↑f a)) + ∫ (a : X9), ↑(lo f) a * ↑((Pj hb) (lo f)) a
  unfold ip at *;/-> o : ∫ (x : X9), ↑(lo f) x * ↑((Pj hb) (lo f)) x ≤ c * ∫ (x : X9), ↑f x * ↑f x  ⊢ ∫ (x : X9), Ve e (x 5) * (↑f x * ↑f x) ≤ (∫ (x : X9), Ki 5 f f x) + (mu + c) * ∫ (x : X9), ↑f x * ↑f x -/ linarith
lemma ion (F:Facts) {c f} (H:Occ c f) : ∫x,V0 (x 5)*(f.1 x*f.1 x)≤(∫x,Ki 5 f f x)+(mu+c)*ip f f := by
  have E:∀ᶠ e:ℝ in nhdsWithin 0 (Set.Ioi 0),0<e ∧ e≤1e-6 := Ioc_mem_nhdsGT (by norm_num)
  have A:∀ᵐ x:X9,∀c,0<‖x 5-ctr c‖ := ae_all_iff.2 fun c=>(Measure.ae_eval_ne (fun _:Fin 9=>(volume:Measure Space)) 5 (ctr c)).mono fun x h=>norm_sub_pos_iff.2 h
  have r (c y):‖y-ctr c‖=rho 0 c y := by simp [rho,EuclideanSpace.norm_eq]
  have fc:=(tc f).c
  --> fc : Continuous ↑f
  refine le_of_tendsto (tendsto_integral_filter_of_dominated_convergence _ (E.mono fun e h=>?_) (E.mono fun e h=>A.mono fun x a=>?_) (Vi ((tc f).l fc) 5) (A.mono fun x a=>?_)) (E.mono fun e h=>ione F H h.1 h.2)
  --> e : ℝ;  h : 0 < e ∧ e ≤ 1e-6  ⊢ AEStronglyMeasurable (fun a => Ve e (a 5) * (↑f a * ↑f a)) volume
  · have:Continuous (Ve e):=cVe h.1
    exact Continuous.aestronglyMeasurable (by fun_prop)
  --> e : ℝ;  h : 0 < e ∧ e ≤ 1e-6;  x : X9;  a : ∀ (c : ℕ), 0 < ‖x 5 - ctr c‖
  --> ⊢ ‖Ve e (x 5) * (↑f x * ↑f x)‖ ≤ V0 (x 5) * (↑f x * ↑f x)
  · rw [←sq,Real.norm_of_nonneg (by unfold Ve rho zz;/-> ⊢ 0 ≤ (∑ c ∈ range 5, ↑(if c = 0 then 4 else if c = 1 then 3 else 1) / √(∑ k, ((x 5).ofLp k - (ctr c).ofLp k) ^ 2 + e)) * ↑f x ^ 2 -/ positivity)]
    --> ⊢ Ve e (x 5) * ↑f x ^ 2 ≤ V0 (x 5) * ↑f x ^ 2
    refine mul_le_mul_of_nonneg_right (sum_le_sum fun c _=>div_le_div_of_nonneg_left (zz_b c) (a c) ?_) (sq_nonneg _)
    --> H : Occ c✝ f;  c : ℕ;  x✝ : c ∈ range 5  ⊢ ‖x 5 - ctr c‖ ≤ rho e c (x 5)
    rw [r];/-> ⊢ rho 0 c (x 5) ≤ rho e c (x 5) -/ exact Real.sqrt_le_sqrt (by linarith [h.1])
  --> x : X9;  a : ∀ (c : ℕ), 0 < ‖x 5 - ctr c‖
  --> ⊢ Filter.Tendsto (fun n => Ve n (x 5) * (↑f x * ↑f x)) (nhdsWithin 0 (Set.Ioi 0)) (nhds (V0 (x 5) * (↑f x * ↑f x)))
  · refine (tendsto_finset_sum _ fun c _=>tendsto_const_nhds.div ?_ (a c).ne').mul_const _
    --> H : Occ c✝ f;  c : ℕ;  x✝ : c ∈ range 5
    --> ⊢ Filter.Tendsto (fun n => rho n c (x 5)) (nhdsWithin 0 (Set.Ioi 0)) (nhds ‖x 5 - ctr c‖)
    rw [r];/-> ⊢ Filter.Tendsto (fun n => rho n c (x 5)) (nhdsWithin 0 (Set.Ioi 0)) (nhds (rho 0 c (x 5))) -/ exact (Continuous.tendsto (f:=fun e=>rho e c (x 5)) (by unfold rho;fun_prop) 0).mono_left nhdsWithin_le_nhds
end

noncomputable section
open Function Numerics Finset
def kb (b:Space→ℝ) (y) := (∑k,fderiv ℝ b y (ev k)^2)/2
lemma farb (R:ℝ) {d:ℝ} (d0:0<d) : ∃b:Space→ℝ,Cc b ∧ ContDiff ℝ (⊤:ℕ∞) b ∧ (∀y,b y≠0→R≤‖y‖) ∧ 0<∫y,b y^2 ∧ ∫y,kb b y≤d*∫y,b y^2 := by
  obtain ⟨z,hz⟩:=exists_norm_eq Space (c:=3) (by simp)
  --> z : Space;  hz : ‖z‖ = 3
  let w:ContDiffBump z:=⟨1,2,by simp,by simp⟩
  have c:Cc w:=⟨w.continuous,w.hasCompactSupport⟩
  have p:0<∫y,w y^2 := c.sq.c.integral_pos_of_hasCompactSupport_nonneg_nonzero (x:=z) c.sq.s (fun _=>sq_nonneg _) (by rw [w.one_of_mem_closedBall (by simp [w])];/-> ⊢ 1 ^ 2 ≠ 0 -/ simp)
  have a:∀ᶠ t:ℝ in nhds 0,t*R<1 := ContinuousAt.eventually_lt (by fun_prop) (by fun_prop) (by simp)
  have b:∀ᶠ t:ℝ in nhds 0,t^2*(∫y,kb w y)<d*∫y,w y^2 := ContinuousAt.eventually_lt (by fun_prop) (by fun_prop) (by simpa using mul_pos d0 p)
  obtain ⟨t,t0,a,b⟩:=(a.and b).exists_gt
  --> t : ℝ;  t0 : 0 < t;  a : t * R < 1
  --> b : t ^ 2 * ∫ (y : Space), kb (↑w) y < d * ∫ (y : Space), ↑w y ^ 2
  refine ⟨fun y=>w (t•y),⟨c.c.comp (by fun_prop),c.s.comp_smul t0.ne'⟩,w.contDiff.comp (by fun_prop),fun y h=>?_,?_,?_⟩
  --> y : Space;  h : (fun y => ↑w (t • y)) y ≠ 0  ⊢ R ≤ ‖y‖
  · have k:dist (t•y) z<2 := not_le.1 fun k=>h (w.zero_of_le_dist k)
    have:=norm_sub_norm_le z (t•y)
    --> this : ‖z‖ - ‖t • y‖ ≤ ‖z - t • y‖
    rw [dist_eq_norm'] at k
    --> k : ‖z - t • y‖ < 2
    rw [norm_smul,Real.norm_of_nonneg t0.le] at this
    --> this : ‖z‖ - t * ‖y‖ ≤ ‖z - t • y‖
    exact le_of_mul_le_mul_left (by linarith) t0
  --> ⊢ 0 < ∫ (y : Space), (fun y => ↑w (t • y)) y ^ 2
  · rw [Measure.integral_comp_smul volume (fun y=>w y^2),smul_eq_mul];/-> ⊢ 0 < |(t ^ Module.finrank ℝ Space)⁻¹| * ∫ (x : Space), ↑w x ^ 2 -/ positivity
  --> ⊢ ∫ (y : Space), kb (fun y => ↑w (t • y)) y ≤ d * ∫ (y : Space), (fun y => ↑w (t • y)) y ^ 2
  · have (y:Space):kb (fun y=>w (t•y)) y=t^2*kb w (t•y) := by
      simp only [kb,fderiv_comp_smul,ContinuousLinearMap.smul_apply,smul_eq_mul,mul_pow,←mul_sum];/-> ⊢ (t ^ 2 * ∑ i, (fderiv ℝ (↑w) (t • y)) (ev i) ^ 2) / 2 = t ^ 2 * ((∑ k, (fderiv ℝ (↑w) (t • y)) (ev k) ^ 2) / 2) -/ ring
    simp only [this,integral_const_mul]
    --> ⊢ t ^ 2 * ∫ (a : Space), kb (↑w) (t • a) ≤ d * ∫ (y : Space), ↑w (t • y) ^ 2
    rw [Measure.integral_comp_smul volume (fun y=>w y^2),Measure.integral_comp_smul volume (kb w),mul_smul_comm,mul_smul_comm]
    --> ⊢ |(t ^ Module.finrank ℝ Space)⁻¹| • (t ^ 2 * ∫ (x : Space), kb (↑w) x) ≤ |(t ^ Module.finrank ℝ Space)⁻¹| • (d * ∫ (x : Space), ↑w x ^ 2)
    exact mul_le_mul_of_nonneg_left b.le (abs_nonneg _)
lemma potle {x:X9} {d:ℝ} (d0:0<d) (h:∀j,j≠5→1/‖x 5-x j‖≤d) (y) : pot x≤pot (update x 5 y)+V0 y+41*d := by
  have a (i j):1/‖x i-x j‖≤1/‖update x 5 y i-update x 5 y j‖+d := by
    by_cases a:i=5 <;> by_cases b:j=5
    --> a : i = 5;  b : j = 5
    · simp [a,b,d0.le]
    --> a : i = 5;  b : ¬j = 5
    · exact le_add_of_nonneg_of_le (by positivity) (a ▸ h j b)
    --> a : ¬i = 5;  b : j = 5
    · rw [norm_sub_rev];/-> ⊢ 1 / ‖x j - x i‖ ≤ 1 / ‖update x 5 y i - update x 5 y j‖ + d -/ exact le_add_of_nonneg_of_le (by positivity) (b ▸ h i a)
    --> a : ¬i = 5;  b : ¬j = 5
    · simp [a,b,d0.le]
  have A:=sum_le_sum (s:=univ) fun i _=>sum_le_sum (s:=univ) fun j _=>a i j
  --> A : ∑ i, ∑ i_1, 1 / ‖x i - x i_1‖ ≤ ∑ i, ∑ i_1, (1 / ‖update x 5 y i - update x 5 y i_1‖ + d)
  simp only [sum_add_distrib,sum_const,card_fin,nsmul_eq_mul,Nat.cast_ofNat] at A
  --> A : ∑ i, ∑ i_1, 1 / ‖x i - x i_1‖ ≤ ∑ x_1, ∑ x_2, 1 / ‖update x 5 y x_1 - update x 5 y x_2‖ + 9 * (9 * d)
  have b:∑i,V0 (update x 5 y i)≤V0 y+∑i,V0 (x i) := by
    simp only [Fin.sum_univ_succAbove _ (5:Fin 9),update_self,update_of_ne (Fin.succAbove_ne _ _)]
    --> ⊢ V0 y + ∑ x_1, V0 (x (Fin.succAbove 5 x_1)) ≤ V0 y + (V0 (x 5) + ∑ x_1, V0 (x (Fin.succAbove 5 x_1)))
    have:0≤V0 (x 5) := by unfold V0 zz;/-> ⊢ 0 ≤ ∑ c ∈ range 5, ↑(if c = 0 then 4 else if c = 1 then 3 else 1) / ‖x 5 - ctr c‖ -/ positivity
    linarith
  unfold pot;/-> ⊢ (∑ i, ∑ j, 1 / ‖x i - x j‖) / 2 - ∑ i, V0 (x i) + nuclearRepulsion nuclei ≤ (∑ i, ∑ j, 1 / ‖update x 5 y i - update x 5 y j‖) / 2 - ∑ i, V0 (update x 5 y i) + nuclearRepulsion nuclei + V0 y + 41 * d -/ linarith
def Rp {b:Space→ℝ} (c:Cc b) (d:ContDiff ℝ (⊤:ℕ∞) b) (y:Space) : TS →ₗ[ℝ] TS where
  toFun f := ⟨fun x=>f.1 (update x 5 y)*b (x 5),(f.2.1.comp (contDiff_pi.2 fun j=>by by_cases h:j=5 <;> simp [h] <;> fun_prop)).mul (by fun_prop),hc2 f c fun x h=>⟨right_ne_zero_of_mul h,y,left_ne_zero_of_mul h⟩⟩
  map_add' f g := by ext x;/-> x : X9  ⊢ ↑⟨fun x => ↑(f + g) (update x 5 y) * b (x 5), ⋯⟩ x = ↑(⟨fun x => ↑f (update x 5 y) * b (x 5), ⋯⟩ + ⟨fun x => ↑g (update x 5 y) * b (x 5), ⋯⟩) x -/ simp [add_mul]
  map_smul' c f := by ext x;/-> x : X9  ⊢ ↑⟨fun x => ↑(c • f) (update x 5 y) * b (x 5), ⋯⟩ x = ↑((RingHom.id ℝ) c • ⟨fun x => ↑f (update x 5 y) * b (x 5), ⋯⟩) x -/ simp [mul_assoc]
lemma Ra {b c d} (y f x) : (@Rp b c d y f).1 x=f.1 (update x 5 y)*b (x 5) := rfl
lemma Rc {b c d} (y) : Cm (@Rp b c d y) := fun i j f a c=>by ext x;/-> x : X9  ⊢ ↑((Rp c✝ d y) ((Sw i j) f)) x = ↑((Sw i j) ((Rp c✝ d y) f)) x -/ simp only [Ra,Swa,sxu a c,sx5 a c]
lemma Qloc {f g:TS} {R S:ℝ} (l) (h:R<S) (a:∀x,f.1 x≠0→S≤‖x 5‖) (b:∀x,g.1 x≠0→‖x 5‖≤R) : QQ l f g=0 := by
  suffices ∀x,qd l f g x=0 by simp [QQ,this]
  intro x
  --> x : X9
  have c:ContinuousAt (fun x:X9=>‖x 5‖) x := (continuous_apply 5).norm.continuousAt
  rcases lt_or_ge ‖x 5‖ S with k|k
  --> k : ‖x 5‖ < S
  · have e:f.1=ᶠ[nhds x] fun _=>0 := (c.eventually_lt continuousAt_const k).mono fun z k=>by_contra fun n=>(a z n).not_gt k
    --> e : ↑f =ᶠ[nhds x] fun x => 0
    simp [qd,Ki,Da,e.fderiv_eq,e.eq_of_nhds]
  --> k : S ≤ ‖x 5‖
  · have e:g.1=ᶠ[nhds x] fun _=>0 := (continuousAt_const.eventually_lt c (h.trans_le k)).mono fun z k=>by_contra fun n=>(b z n).not_gt k
    --> e : ↑g =ᶠ[nhds x] fun x => 0
    simp [qd,Ki,Da,e.fderiv_eq,e.eq_of_nhds]
lemma koop (F:Facts) {c f l} (H:Occ c f) (w:An cW f) (p:r5 6 f=f) (q:QQ l f f<0) : ∃g,An cW g ∧ r5 6 g=g ∧ QQ (l+(mu+c)) g g<0 ∧ (∀i j,Equiv.swap i j 5≠5→QQ (l+(mu+c)) g (Sw i j g)=0) ∧ ∀i j a b,Equiv.swap a b (Equiv.swap i j 5)≠5→QQ (l+(mu+c)) g (Sw i j (Sw a b g))=0 := by
  obtain ⟨d,d0,hd⟩:=exists_pos_mul_lt (neg_pos.2 q) (42*ip f f)
  --> d : ℝ;  d0 : 0 < d;  hd : 42 * ip f f * d < -QQ l f f
  obtain ⟨R,R0,r⟩:=rad9 f
  --> R : ℝ;  R0 : R > 0;  r : ∀ (x : X9), ↑f x ≠ 0 → ∀ (i : Fin 9), ‖x i‖ ≤ R
  obtain ⟨b,bc,bs,bf,bp,bk⟩:=farb (R+1/d) d0
  --> b : Space → ℝ;  bc : Cc b;  bs : ContDiff ℝ (↑⊤) b;  bf : ∀ (y : Space), b y ≠ 0 → R + 1 / d ≤ ‖y‖
  --> bp : 0 < ∫ (y : Space), b y ^ 2;  bk : ∫ (y : Space), kb b y ≤ d * ∫ (y : Space), b y ^ 2
  have b1:ContDiff ℝ 1 b:=bs.of_le (by simp)
  let g:=fun y=>Rp bc bs y f
  have D (y i k x):(Dv i k (g y)).1 x=if i=5 then f.1 (update x 5 y)*fderiv ℝ b (x 5) (ev k) else (Dv i k f).1 (update x 5 y)*b (x 5) := by
    apply fd_eq (t1 _)
    --> ⊢ HasDerivAt (fun t => ↑(g y) (x + t • Pi.single i (ev k))) (if i = 5 then … else …) 0
    simp only [g,Ra]
    --> ⊢ HasDerivAt (fun t => ↑f (update (x + t • Pi.single i (ev k)) 5 y) * b ((x + t • Pi.single i (ev k)) 5)) … 0
    split_ifs with h
    --> h : i = 5  ⊢ HasDerivAt … (↑f (update x 5 y) * (fderiv ℝ b (x 5)) (ev k)) 0
    · have (t:ℝ):update (x+t•(Pi.single i (ev k):X9)) 5 y=update x 5 y := by funext j;/-> j : Fin 9  ⊢ update (x + t • Pi.single i (ev k)) 5 y j = update x 5 y j -/ by_cases e:j=5 <;> simp [h,e]
      simp only [this];/-> ⊢ HasDerivAt (fun t => ↑f (update x 5 y) * b ((x + t • Pi.single i (ev k)) 5)) … 0 -/ simpa [h] using (lined b1 (x 5) (ev k) 0).const_mul (f.1 (update x 5 y))
    --> h : ¬i = 5  ⊢ HasDerivAt … (↑(Dv i k f) (update x 5 y) * b (x 5)) 0
    · have (t:ℝ):update (x+t•(Pi.single i (ev k):X9)) 5 y=update x 5 y+t•(Pi.single i (ev k):X9) := by funext j;/-> j : Fin 9  ⊢ update (x + t • Pi.single i (ev k)) 5 y j = (update x 5 y + t • Pi.single i (ev k)) j -/ by_cases e:j=5 <;> simp [Ne.symm h,e]
      simp only [this];/-> ⊢ HasDerivAt (fun t => ↑f (update x 5 y + t • Pi.single i (ev k)) * b ((x + t • Pi.single i (ev k)) 5)) … 0 -/ simpa [Ne.symm h,Da] using (lined (t1 f) (update x 5 y) (Pi.single i (ev k)) 0).mul_const (b (x 5))
  have K (y i x):Ki i (g y) (g y) x=Ki i f f (update x 5 y)*b (x 5)^2+if i=5 then f.1 (update x 5 y)^2*kb b (x 5)-Ki 5 f f (update x 5 y)*b (x 5)^2 else 0 := by
    by_cases h:i=5 <;> simp only [Ki,kb,D,h,if_true,if_false,Fin.sum_univ_three] <;> ring
  let N:=fun x=>f.1 x*f.1 x
  let G:=qd l f f-Ki 5 f f+(fun x=>V0 (x 5)*N x)+fun x=>(41*d-(mu+c))*N x
  have n:Integrable N:=ipi f f
  have v:Integrable fun x=>V0 (x 5)*N x:=Vi ((tc f).l (tc f).c) 5
  have u:=(qi l f f).sub (Kii 5 f f)
  --> u : Integrable (qd l f f - Ki 5 f f) volume
  have gi:Integrable G:=(u.add v).add (n.const_mul _)
  have gn:(∫x,G x)+d*ip f f<0 := by
    unfold G
    --> ⊢ (∫ (x : X9), ((qd l f f - Ki 5 f f + fun x => V0 (x 5) * N x) + fun x => (41 * d - (mu + c)) * N x) x) + d * ip f f < 0
    rw [integral_add' (u.add v) (n.const_mul _),integral_add' u v,integral_sub' (qi _ _ _) (Kii _ _ _),integral_const_mul]
    --> ⊢ ((((∫ (a : X9), qd l f f a) - ∫ (a : X9), Ki 5 f f a) + ∫ (a : X9), V0 (a 5) * N a) + (41 * d - (mu + c)) * ∫ (a : X9), N a) + d * ip f f < 0
    have:=ion F H
    --> this : ∫ (x : X9), V0 (x 5) * (↑f x * ↑f x) ≤ (∫ (x : X9), Ki 5 f f x) + (mu + c) * ip f f
    simp only [ip,QQ,N] at this hd ⊢;/-> hd : (42 * ∫ (x : X9), ↑f x * ↑f x) * d < -∫ (x : X9), qd l f f x;  this : ∫ (x : X9), V0 (x 5) * (↑f x * ↑f x) ≤ (∫ (x : X9), Ki 5 f f x) + (mu + c) * ∫ (x : X9), ↑f x * ↑f x  ⊢ ((… + ∫ (a : X9), V0 (a 5) * (↑f a * ↑f a)) + (41 * d - (mu + c)) * ∫ (x : X9), ↑f x * ↑f x) + d * ∫ (x : X9), ↑f x * ↑f x < 0 -/ linarith only [this,hd]
  have ki:Integrable (kb b):=(integrable_finset_sum _ fun k _=>(bc.d b1 _).sq.i).div_const 2
  let M:=fun p:X9×Space=>G p.1*b p.2^2+N p.1*kb b p.2
  have mi:Integrable M (volume.prod volume):=(gi.mul_prod bc.sq.i).add (n.mul_prod ki)
  have mn:∫y,∫x:X9,M (update x 5 y,x 5)<0 := by
    refine ((integral_prod_symm _ (xi 5 M mi)).symm.trans ((xp 5).integral_comp (xch 5).measurableEmbedding M)).trans_lt ?_
    --> ⊢ ∫ (y : X9 × Space), M y ∂volume.prod volume < 0
    unfold M
    --> ⊢ ∫ (y : X9 × Space), G y.1 * b y.2 ^ 2 + N y.1 * kb b y.2 ∂volume.prod volume < 0
    rw [integral_add (gi.mul_prod bc.sq.i) (n.mul_prod ki),integral_prod_mul G (fun y=>b y^2),integral_prod_mul N,show ∫x,N x=ip f f from rfl]
    --> ⊢ (∫ (x : X9), G x ∂volume) * ∫ (y : Space), b y ^ 2 ∂volume + ip f f * ∫ (y : Space), kb b y < 0
    linarith only [mul_neg_of_neg_of_pos gn bp,mul_le_mul_of_nonneg_left bk (ip0 f)]
  obtain ⟨y,hy⟩:∃y,QQ (l+(mu+c)) (g y) (g y)<0 := by
    by_contra! h
    --> h : ∀ (y : Space), 0 ≤ QQ (l + (mu + c)) (g y) (g y)  ⊢ False
    refine mn.not_ge (integral_nonneg_of_ae ((xi 5 M mi).prod_left_ae.mono fun y k=>(h y).trans (integral_mono (qi _ _ _) k fun x=>?_)))
    --> y : Space;  k : Integrable (fun x => M (update (x, y).1 5 (x, y).2, (x, y).1 5)) volume;  x : X9
    --> ⊢ qd (l + (mu + c)) (g y) (g y) x ≤ M (update x 5 y, x 5)
    have:0≤(pot (update x 5 y)+V0 y+41*d-pot x)*(f.1 (update x 5 y)*b (x 5))^2 := by
      by_cases z:f.1 (update x 5 y)*b (x 5)=0
      --> z : ↑f (update x 5 y) * b (x 5) = 0
      · simp [z]
      --> z : ¬↑f (update x 5 y) * b (x 5) = 0
      refine mul_nonneg (sub_nonneg.2 (potle d0 (fun j e=>?_) y)) (sq_nonneg _)
      --> j : Fin 9;  e : j ≠ 5  ⊢ 1 / ‖x 5 - x j‖ ≤ d
      have a:=r _ (left_ne_zero_of_mul z) j
      --> a : ‖update x 5 y j‖ ≤ R
      rw [update_of_ne e] at a
      --> a : ‖x j‖ ≤ R
      have:1/d≤‖x 5-x j‖ := by linarith only [a,bf _ (right_ne_zero_of_mul z),norm_sub_norm_le (x 5) (x j)]
      simpa using one_div_le_one_div_of_le (by positivity) this
    simp only [M,G,N,Pi.add_apply,Pi.sub_apply,qd,K,sum_add_distrib,←sum_mul,sum_ite_eq',mem_univ,if_true,update_self]
    simp only [g,Ra];linarith only [this]
  have L {h:TS}:=Qloc (f:=g y) (g:=h) (l+(mu+c)) (lt_add_of_pos_right R (one_div_pos.2 d0)) fun x z=>bf _ (right_ne_zero_of_mul z)
  --> L : ∀ {h : ↥TS}, (∀ (x : X9), ↑h x ≠ 0 → ‖x 5‖ ≤ R) → QQ (l + (mu + c)) (g y) h = 0
  have Z (x) (z:(g y).1 x≠0) (j) (e:j≠5):‖x j‖≤R := by simpa [e] using r _ (left_ne_zero_of_mul z) j
  refine ⟨g y,(Rc y).W w,?_,hy,fun i j e=>L fun x z=>?_,fun i j a b e=>L fun x z=>?_⟩
  --> ⊢ r5 6 (g y) = g y
  · refine Eq.trans ?_ (congrArg (Rp bc bs y) p)
    --> ⊢ r5 6 (g y) = (Rp bc bs y) (r5 6 f)
    simp (disch:=decide) only [r5,g,map_add,Rc y _ _ _]
  --> i j : Fin 9;  e : (Equiv.swap i j) 5 ≠ 5;  x : X9;  z : ↑((Sw i j) (g y)) x ≠ 0  ⊢ ‖x 5‖ ≤ R
  · simpa [sxa] using Z (sx i j x) z _ e
  --> bc : Cc b✝;  bs : ContDiff ℝ (↑⊤) b✝;  bf : ∀ (y : Space), b✝ y ≠ 0 → R + 1 / d ≤ ‖y‖
  --> bp : 0 < ∫ (y : Space), b✝ y ^ 2;  bk : ∫ (y : Space), kb b✝ y ≤ d * ∫ (y : Space), b✝ y ^ 2
  --> b1 : ContDiff ℝ 1 b✝
  --> D : ∀ (y : Space) (i : Fin 9) (k : Fin 3) (x : X9), ↑(Dv i k (g y)) x = if i = 5 then ↑f (update x 5 y) * (fderiv ℝ b✝ (x 5)) (ev k) else ↑(Dv i k f) (update x 5 y) * b✝ (x 5)
  --> K : ∀ (y : Space) (i : Fin 9) (x : X9), Ki i (g y) (g y) x = Ki i f f (update x 5 y) * b✝ (x 5) ^ 2 + if i = 5 then ↑f (update x 5 y) ^ 2 * kb b✝ (x 5) - Ki 5 f f (update x 5 y) * b✝ (x 5) ^ 2 else 0
  --> ki : Integrable (kb b✝) volume;  i j a b : Fin 9;  e : (Equiv.swap a b) ((Equiv.swap i j) 5) ≠ 5
  --> x : X9;  z : ↑((Sw i j) ((Sw a b) (g y))) x ≠ 0  ⊢ ‖x 5‖ ≤ R
  · simpa [sxa] using Z (sx a b (sx i j x)) z _ e
def U5 (l) := ∃f,An c5 f ∧ r5 6 f=f ∧ QQ l f f<0
def U6 (l) := ∃f,An c6 f ∧ r6 6 f=f ∧ QQ l f f<0
lemma tau0 : (0:ℝ)<tau := by norm_num [tau]
lemma up56 (F:Facts) (l) : U5 l→U6 (l+(mu+tau/4)) := by
  rintro ⟨f,a,p,q⟩
  --> f : ↥(TT ⊤);  a : An c5 f;  p : r5 6 f = f;  q : QQ l f f < 0
  obtain ⟨g,a,p,q,z,-⟩:=koop F (c:=tau/4) (fun b hb t=>oc5 hb tau0 t (loA a)) (W5 a) p q
  --> g : ↥(TT ⊤);  a : An cW g;  p : r5 6 g = g;  q : QQ (l + (mu + tau / 4)) g g < 0
  --> z : ∀ (i j : Fin 9), (Equiv.swap i j) 5 ≠ 5 → QQ (l + (mu + tau / 4)) g ((Sw i j) g) = 0
  refine ⟨oY g,anY a,puY a p,?_⟩
  --> ⊢ QQ (l + (mu + tau / 4)) (oY g) (oY g) < 0
  rw [(QF _).Y,eY (anY a),(QF _).sm]
  --> ⊢ 6 * QQ (l + (mu + tau / 4)) g (oY g) < 0
  simp (disch:=decide) only [oY,(QF _).sb,z,one_smul];/-> ⊢ 6 * (QQ (l + (mu + tau / 4)) g g - 0 - 0 - 0 - 0 - 0) < 0 -/ linarith
lemma up65 (F:Facts) (l) : U6 l→U5 (l+(mu+tau/5.25)) := by
  rintro ⟨f,a,p,q⟩
  --> f : ↥(TT ⊤);  a : An c6 f;  p : r6 6 f = f;  q : QQ l f f < 0
  obtain ⟨g,a,p,q,z,w⟩:=koop F (c:=tau/5.25) (l:=l) (f:=oT f) (fun b hb t=>oc6 hb tau0 t (loA a) (congrArg lo p)) (anT a) (puT a p) (by rw [(QF _).T a p];/-> ⊢ 14 * QQ l f f < 0 -/ linarith)
  --> g : ↥(TT ⊤);  a : An cW g;  p : r5 6 g = g;  q : QQ (l + (mu + tau / 5.25)) g g < 0
  --> z : ∀ (i j : Fin 9), (Equiv.swap i j) 5 ≠ 5 → QQ (l + (mu + tau / 5.25)) g ((Sw i j) g) = 0
  --> w : ∀ (i j a b : Fin 9), (Equiv.swap a b) ((Equiv.swap i j) 5) ≠ 5 → QQ (l + (mu + tau / 5.25)) g ((Sw i j) ((Sw a b) g)) = 0
  refine ⟨oL (oJ g),anL (anJ a),puL a p,?_⟩
  --> ⊢ QQ (l + (mu + tau / 5.25)) (oL (oJ g)) (oL (oJ g)) < 0
  have e:oL g=(3:ℝ)•g-oY g := by rw [←eK a p];unfold oL oK oY;module
  rw [(QF _).L,eL (anL (anJ a)) (puL a p),(QF _).sm,(QF _).J,eJ (anL (anJ a)),(QF _).sm,←(QF _).L,e,(QF _).sl,(QF _).ml,(QF _).Y]
  --> ⊢ 3 * (4 * (3 * QQ (l + (mu + tau / 5.25)) g (oJ g) - QQ (l + (mu + tau / 5.25)) g (oY (oJ g)))) < 0
  simp (disch:=decide) only [oY,oJ,map_sub,(QF _).sb,z,w,one_smul];/-> ⊢ 3 * (4 * (3 * (QQ (l + (mu + tau / 5.25)) g g - 0 - 0 - 0) - (QQ (l + (mu + tau / 5.25)) g g - 0 - 0 - 0 - (0 - 0 - 0 - 0) - (0 - 0 - 0 - 0) - (0 - 0 - 0 - 0) - (0 - 0 - 0 - 0) - (0 - 0 - 0 - 0)))) < 0 -/ linarith
lemma enq {S:Particles 9} (m:S.mass=fun _=>1) (p:∀x,S.potential x=pot x) (l) (f:TS) : QQ l f f=S.energy f.1-l*ip f f := by
  rw [eq_sub_iff_add_eq,QQ,ip,←integral_const_mul,←integral_add (qi _ _ _) ((ipi _ _).const_mul _),Particles.energy]
  --> ⊢ ∫ (a : X9), qd l f f a + l * (↑f a * ↑f a) = ∫ (x : Fin 9 → Space), kinetic S.mass (↑f) x + S.potential x * ↑f x ^ 2
  congr 1;funext x
  --> x : X9  ⊢ qd l f f x + l * (↑f x * ↑f x) = kinetic S.mass (↑f) x + S.potential x * ↑f x ^ 2
  simp only [qd,Ki,Da,kinetic,m,p,ev,sq,mul_one,sum_div];/-> ⊢ ∑ i, ∑ i_1, (fderiv ℝ (↑f) x) (Pi.single i (EuclideanSpace.single i_1 1)) * (fderiv ℝ (↑f) x) (Pi.single i (EuclideanSpace.single i_1 1)) / 2 + (pot x - l) * (↑f x * ↑f x) + l * (↑f x * ↑f x) = ∑ x_1, ∑ x_2, (fderiv ℝ (↑f) x) (Pi.single x_1 (EuclideanSpace.single x_2 1)) * (fderiv ℝ (↑f) x) (Pi.single x_1 (EuclideanSpace.single x_2 1)) / 2 + pot x * (↑f x * ↑f x) -/ ring
lemma sect {S:Particles 9} (m:S.mass=fun _=>1) (p:∀x,S.potential x=pot x) {P} {r:TS→TS} (s:∀(c:ℝ) f,r (c•f)=c•r f) (A:∀f:TS,S.Allowed f.1↔An P f ∧ r f=f) (l) : (∃f,An P f ∧ r f=f ∧ QQ l f f<0)↔∃e∈S.energy '' {ψ|S.IsState ψ},e<l := by
  constructor
  --> ⊢ (∃ f, An P f ∧ r f = f ∧ QQ l f f < 0) → ∃ e ∈ S.energy '' {ψ | S.IsState ψ}, e < l
  · rintro ⟨f,a,b,q⟩
    --> f : ↥(TT ⊤);  a : An P f;  b : r f = f;  q : QQ l f f < 0
    have n:0< ip f f := by
      obtain ⟨x,h⟩:∃x,f.1 x≠0 := by
        by_contra! h
        --> h : ∀ (x : X9), ↑f x = 0  ⊢ False
        simp [QQ,qd,Ki,Da,show f.1=fun _=>0 from funext h] at q
      have c:=(tc f).l (tc f).c
      --> c : Cc fun x => ↑f x * ↑f x
      exact c.c.integral_pos_of_hasCompactSupport_nonneg_nonzero c.s (fun _=>mul_self_nonneg _) (mul_ne_zero h h)
    let c:=√(ip f f)⁻¹
    have c0:0<c := by positivity
    have e:ip (c•f) (c•f)=1 := by rw [ipF.sm,ipF.ml,←mul_assoc,Real.mul_self_sqrt (by positivity),inv_mul_cancel₀ n.ne']
    refine ⟨_,⟨(c•f).1,⟨(c•f).2.1,(c•f).2.2,(A _).2 ⟨fun i j u v=>by rw [map_smul,a i j u v,smul_neg],by rw [s,b]⟩,by simp only [sq];exact e⟩,rfl⟩,?_⟩
    --> ⊢ S.energy ↑(c • f) < l
    have:=enq m p l (c•f)
    --> this : QQ l (c • f) (c • f) = S.energy ↑(c • f) - l * ip (c • f) (c • f)
    rw [e,(QF _).sm,(QF _).ml] at this
    --> this : c * (c * QQ l f f) = S.energy ↑(c • f) - l * 1
    linarith [mul_neg_of_pos_of_neg (mul_pos c0 c0) q]
  --> ⊢ (∃ e ∈ S.energy '' {ψ | S.IsState ψ}, e < l) → ∃ f, An P f ∧ r f = f ∧ QQ l f f < 0
  · rintro ⟨_,⟨g,⟨a,b,c,d⟩,rfl⟩,h⟩
    --> g : (Fin 9 → Space) → ℝ;  a : ContDiff ℝ (↑⊤) g;  b : HasCompactSupport g;  c : S.Allowed g
    --> d : ∫ (x : Fin 9 → Space), g x ^ 2 = 1;  h : S.energy g < l
    let f:TS:=⟨g,a,b⟩
    refine ⟨f,((A f).1 c).1,((A f).1 c).2,?_⟩
    --> ⊢ QQ l f f < 0
    simp only [sq] at d
    --> d : ∫ (x : Fin 9 → Space), g x * g x = 1
    rw [enq m p,show ip f f=1 from d];/-> ⊢ S.energy ↑f - l * 1 < 0 -/ simpa using h
lemma pau {u P} (h:∀i j:Fin 9,P i=P j↔(i.val<u↔j.val<u)) (f:TS) : Pauli u f.1↔An P f := by
  refine ⟨fun a i j b c=>Subtype.ext (funext (a i j b.ne ((h i j).1 c))),fun a i j b c x=>?_⟩
  --> a : An P f;  i j : Fin 9;  b : i ≠ j;  c : ↑i < u ↔ ↑j < u;  x : Fin 9 → Space
  --> ⊢ ↑f (x ∘ ⇑(Equiv.swap i j)) = -↑f x
  rcases b.lt_or_gt with b|b
  --> b : i < j
  · exact congrArg (·.1 x) (a i j b ((h i j).2 c))
  --> b : j < i
  · rw [Equiv.swap_comm];/-> ⊢ ↑f (x ∘ ⇑(Equiv.swap j i)) = -↑f x -/ exact congrArg (·.1 x) (a j i b ((h j i).2 c.symm))
lemma gapl {A B:Set ℝ} {a b:ℝ} (a0:0≤a) (h:∀l,(∃e∈A,e<l)→∃e∈B,e<l+a) (k:∀l,(∃e∈B,e<l)→∃e∈A,e<l+b) : sInf B≤ sInf A+a := by
  rcases A.eq_empty_or_nonempty with rfl|n
  --> h : ∀ (l : ℝ), (∃ e ∈ ∅, e < l) → ∃ e ∈ B, e < l + a
  --> k : ∀ (l : ℝ), (∃ e ∈ B, e < l) → ∃ e ∈ ∅, e < l + b  ⊢ sInf B ≤ sInf ∅ + a
  · have:B=∅ := Set.eq_empty_of_forall_notMem fun x m=>by simpa using k (x+1) ⟨x,m,by simp⟩
    simpa [this]
  --> n : A.Nonempty
  by_cases d:BddBelow B
  --> d : BddBelow B
  · refine le_of_forall_pos_le_add fun e p=>?_
    --> e : ℝ;  p : 0 < e  ⊢ sInf B ≤ sInf A + a + e
    obtain ⟨x,u,v⟩:=h _ (Real.lt_sInf_add_pos n p)
    --> x : ℝ;  u : x ∈ B;  v : x < sInf A + e + a
    linarith [csInf_le d u]
  --> d : ¬BddBelow B
  · have:¬BddBelow A := by
      rw [not_bddBelow_iff] at *
      --> d : ∀ (x : ℝ), ∃ y ∈ B, y < x  ⊢ ∀ (x : ℝ), ∃ y ∈ A, y < x
      intro l;/-> l : ℝ  ⊢ ∃ y ∈ A, y < l -/ simpa using k _ (d (l-b))
    simpa [Real.sInf_of_not_bddBelow d,Real.sInf_of_not_bddBelow this]
lemma se5 (l) : U5 l↔∃e∈reference.energy '' {ψ|reference.IsState ψ},e<l := by
  refine sect (S:=reference) rfl pot_eq (r:=r5 6) (fun c f=>by simp only [r5,map_smul,smul_add]) (fun f=>?_) l
  --> f : ↥TS  ⊢ reference.Allowed ↑f ↔ An c5 f ∧ r5 6 f = f
  change Pauli 5 f.1 ∧ PureSpin 5 f.1↔_
  --> ⊢ Pauli 5 ↑f ∧ PureSpin 5 ↑f ↔ An c5 f ∧ r5 6 f = f
  rw [pau (P:=c5) (by decide)]
  --> ⊢ An c5 f ∧ PureSpin 5 ↑f ↔ An c5 f ∧ r5 6 f = f
  have e (j) (x:X9):∑i:Fin 9 with i.val<5,f.1 (x∘Equiv.swap i j)=(r5 j f).1 x := by
    rw [show univ.filter (fun i:Fin 9=>i.val<5)={0, 1, 2, 3, 4} by decide]
    --> ⊢ ∑ i ∈ {0, 1, 2, 3, 4}, ↑f (x ∘ ⇑(Equiv.swap i j)) = ↑(r5 j f) x
    simp [r5,add_assoc];/-> ⊢ ↑f (x ∘ ⇑(Equiv.swap 0 j)) + (↑f (x ∘ ⇑(Equiv.swap 1 j)) + (↑f (x ∘ ⇑(Equiv.swap 2 j)) + (↑f (x ∘ ⇑(Equiv.swap 3 j)) + ↑f (x ∘ ⇑(Equiv.swap 4 j))))) = ↑((Sw 0 j) f) x + (↑((Sw 1 j) f) x + (↑((Sw 2 j) f) x + (↑((Sw 3 j) f) x + ↑((Sw 4 j) f) x))) -/ rfl
  simp only [PureSpin,e]
  --> ⊢ (An c5 f ∧ ∀ (j : Fin 9), 5 ≤ ↑j → ∀ (x : Fin 9 → Space), ↑f x = ↑(r5 j f) x) ↔ An c5 f ∧ r5 6 f = f
  refine and_congr_right fun a=>⟨fun h=>(Subtype.ext (funext (h 6 (by decide)))).symm,fun p j h x=>?_⟩
  --> a : An c5 f;  p : r5 6 f = f;  j : Fin 9;  h : 5 ≤ ↑j;  x : Fin 9 → Space  ⊢ ↑f x = ↑(r5 j f) x
  obtain rfl|rfl|rfl|rfl:j=5 ∨ j=6 ∨ j=7 ∨ j=8 := by omega
  --> ⊢ ↑f x = ↑(r5 5 f) x
  · rw [pu55 a p]
  --> ⊢ ↑f x = ↑(r5 6 f) x
  · rw [p]
  --> ⊢ ↑f x = ↑(r5 7 f) x
  · rw [pu57 a p]
  --> ⊢ ↑f x = ↑(r5 8 f) x
  · rw [pu58 a p]
lemma se6 (l) : U6 l↔∃e∈states.energy '' {ψ|states.IsState ψ},e<l := by
  refine sect (S:=states) rfl pot_eq (r:=r6 6) (fun c f=>by simp only [r6,map_smul,smul_add]) (fun f=>?_) l
  --> f : ↥TS  ⊢ states.Allowed ↑f ↔ An c6 f ∧ r6 6 f = f
  change Pauli 6 f.1 ∧ PureSpin 6 f.1↔_
  --> ⊢ Pauli 6 ↑f ∧ PureSpin 6 ↑f ↔ An c6 f ∧ r6 6 f = f
  rw [pau (P:=c6) (by decide)]
  --> ⊢ An c6 f ∧ PureSpin 6 ↑f ↔ An c6 f ∧ r6 6 f = f
  have e (j) (x:X9):∑i:Fin 9 with i.val<6,f.1 (x∘Equiv.swap i j)=(r6 j f).1 x := by
    rw [show univ.filter (fun i:Fin 9=>i.val<6)={0, 1, 2, 3, 4, 5} by decide]
    --> ⊢ ∑ i ∈ {0, 1, 2, 3, 4, 5}, ↑f (x ∘ ⇑(Equiv.swap i j)) = ↑(r6 j f) x
    simp [r6,add_assoc];/-> ⊢ ↑f (x ∘ ⇑(Equiv.swap 0 j)) + (↑f (x ∘ ⇑(Equiv.swap 1 j)) + (↑f (x ∘ ⇑(Equiv.swap 2 j)) + (↑f (x ∘ ⇑(Equiv.swap 3 j)) + (↑f (x ∘ ⇑(Equiv.swap 4 j)) + ↑f (x ∘ ⇑(Equiv.swap 5 j)))))) = ↑((Sw 0 j) f) x + (↑((Sw 1 j) f) x + (↑((Sw 2 j) f) x + (↑((Sw 3 j) f) x + (↑((Sw 4 j) f) x + ↑((Sw 5 j) f) x)))) -/ rfl
  simp only [PureSpin,e]
  --> ⊢ (An c6 f ∧ ∀ (j : Fin 9), 6 ≤ ↑j → ∀ (x : Fin 9 → Space), ↑f x = ↑(r6 j f) x) ↔ An c6 f ∧ r6 6 f = f
  refine and_congr_right fun a=>⟨fun h=>(Subtype.ext (funext (h 6 (by decide)))).symm,fun p j h x=>?_⟩
  --> a : An c6 f;  p : r6 6 f = f;  j : Fin 9;  h : 6 ≤ ↑j;  x : Fin 9 → Space  ⊢ ↑f x = ↑(r6 j f) x
  obtain rfl|rfl|rfl:j=6 ∨ j=7 ∨ j=8 := by omega
  --> ⊢ ↑f x = ↑(r6 6 f) x
  · rw [p]
  --> ⊢ ↑f x = ↑(r6 7 f) x
  · rw [pu67 a p]
  --> ⊢ ↑f x = ↑(r6 8 f) x
  · rw [pu68 a p]
lemma fin (F:Facts) : -(mu+tau/5.25)≤quantity ∧ quantity≤ mu+tau/4 := by
  have a:=up56 F
  --> a : ∀ (l : ℝ), U5 l → U6 (l + (mu + tau / 4))
  have b:=up65 F
  --> b : ∀ (l : ℝ), U6 l → U5 (l + (mu + tau / 5.25))
  simp only [se5,se6] at a b
  --> a : ∀ (l : ℝ), (∃ e ∈ reference.energy '' {ψ | reference.IsState ψ}, e < l) → ∃ e ∈ states.energy '' {ψ | states.IsState ψ}, e < l + (mu + tau / 4)
  --> b : ∀ (l : ℝ), (∃ e ∈ states.energy '' {ψ | states.IsState ψ}, e < l) → ∃ e ∈ reference.energy '' {ψ | reference.IsState ψ}, e < l + (mu + tau / 5.25)
  have c:=gapl (by norm_num [mu,tau]) a b
  --> c : sInf (states.energy '' {ψ | states.IsState ψ}) ≤ sInf (reference.energy '' {ψ | reference.IsState ψ}) + (mu + tau / 4)
  have d:=gapl (by norm_num [mu,tau]) b a
  --> d : sInf (reference.energy '' {ψ | reference.IsState ψ}) ≤ sInf (states.energy '' {ψ | states.IsState ψ}) + (mu + tau / 5.25)
  unfold quantity Particles.groundEnergy;/-> ⊢ -(mu + tau / 5.25) ≤ sInf (states.energy '' {ψ | states.IsState ψ}) - sInf (reference.energy '' {ψ | reference.IsState ψ}) ∧ sInf (states.energy '' {ψ | states.IsState ψ}) - sInf (reference.energy '' {ψ | reference.IsState ψ}) ≤ mu + tau / 4 -/ constructor <;> linarith
end

theorem main : Facts → Claim (-7.053524) ∧ ¬Claim (7.360876) := by
  intro F
  --> F : Facts
  obtain ⟨a,b⟩:=fin F
  --> a : -(Numerics.mu + Numerics.tau / 5.25) ≤ quantity;  b : quantity ≤ Numerics.mu + Numerics.tau / 4
  norm_num [Numerics.mu,Numerics.tau] at a b
  --> a : -(37031 / 5250) ≤ quantity;  b : quantity ≤ 58887 / 8000
  unfold Claim
  --> ⊢ -7.053524 ≤ quantity ∧ ¬7.360876 ≤ quantity
  exact ⟨by linarith,by intro h;/-> h : 7.360876 ≤ quantity  ⊢ False -/ linarith⟩
```
